# Energy of the cluster He₂BH⁺: bounds proved in Lean

## Problem

I want rigorous lower and upper bounds on the ground-state energy of the cluster He₂BH⁺, in hartree. It has 9 electrons, whose total spin is free. The Hamiltonian is the nonrelativistic Coulomb one, with fixed point nuclei, and the energy includes their repulsion. The Lean file below gives their positions in bohr.

## Result

The exact value is between -34.65925 and -30.54438. The bounds differ by 12% of the size of the lower one.

## The claim in Lean 4

```lean
import Mathlib

open MeasureTheory

abbrev Space := EuclideanSpace ℝ (Fin 3)

/-- `N` quantum particles: their masses, their potential energy, and a condition on their wave function. -/
structure Particles (N : ℕ) where
  mass : Fin N → ℝ
  potential : (Fin N → Space) → ℝ
  Allowed : ((Fin N → Space) → ℝ) → Prop

def Particles.IsState {N : ℕ} (S : Particles N) (ψ : (Fin N → Space) → ℝ) : Prop :=
  ContDiff ℝ (⊤ : ℕ∞) ψ ∧ HasCompactSupport ψ ∧ S.Allowed ψ ∧ ∫ x, ψ x ^ 2 = 1

noncomputable def kinetic {N : ℕ} (mass : Fin N → ℝ) (ψ : (Fin N → Space) → ℝ)
    (x : Fin N → Space) : ℝ :=
  ∑ i, ∑ k, fderiv ℝ ψ x (Pi.single i (EuclideanSpace.single k 1)) ^ 2 / (2 * mass i)

noncomputable def Particles.energy {N : ℕ} (S : Particles N) (ψ : (Fin N → Space) → ℝ) : ℝ :=
  ∫ x, (kinetic S.mass ψ x + S.potential x * ψ x ^ 2)

noncomputable def Particles.groundEnergy {N : ℕ} (S : Particles N) : ℝ :=
  sInf (S.energy '' {ψ | S.IsState ψ})

/-- The Pauli principle for electrons, of which the first `up` have spin up and the rest spin down. -/
def Pauli {N : ℕ} (up : ℕ) (ψ : (Fin N → Space) → ℝ) : Prop :=
  ∀ i j : Fin N, i ≠ j → (i.val < up ↔ j.val < up) → ∀ x, ψ (x ∘ Equiv.swap i j) = -ψ x

/-- The Coulomb energy of electrons at `x`, among nuclei given as (charge, position). -/
noncomputable def coulomb {N : ℕ} (nuclei : List (ℝ × Space)) (x : Fin N → Space) : ℝ :=
  ∑ i, ((∑ j ∈ Finset.Iio i, 1 / ‖x i - x j‖) - (nuclei.map fun n => n.1 / ‖x i - n.2‖).sum)

/-- The Coulomb repulsion of the nuclei, with each pair counted once. -/
noncomputable def nuclearRepulsion : List (ℝ × Space) → ℝ
  | [] => 0
  | n :: rest => (rest.map fun m => n.1 * m.1 / ‖n.2 - m.2‖).sum + nuclearRepulsion rest

/-- `N` electrons, `up` of them with spin up, among fixed nuclei. -/
noncomputable def molecule (N up : ℕ) (nuclei : List (ℝ × Space)) : Particles N where
  mass _ := 1
  potential x := coulomb nuclei x + nuclearRepulsion nuclei
  Allowed := Pauli up

/-- The same particles, with a further condition on their wave function. -/
def Particles.restrict {N : ℕ} (S : Particles N) (P : ((Fin N → Space) → ℝ) → Prop) : Particles N :=
  { S with Allowed := fun ψ => S.Allowed ψ ∧ P ψ }

/-- The same particles, with `V` added to their potential energy. -/
def Particles.perturb {N : ℕ} (S : Particles N) (V : (Fin N → Space) → ℝ) : Particles N :=
  { S with potential := fun x => S.potential x + V x }

/-- The energy levels, by the min-max principle. They are counted from 0, with multiplicity. -/
noncomputable def Particles.level {N : ℕ} (S : Particles N) (k : ℕ) : ℝ :=
  sInf {E | ∃ ψ : Fin (k + 1) → (Fin N → Space) → ℝ, ∀ c : Fin (k + 1) → ℝ, ∑ a, c a ^ 2 = 1 →
    S.IsState (∑ a, c a • ψ a) ∧ S.energy (∑ a, c a • ψ a) ≤ E}

noncomputable def mean {N : ℕ} (f ψ : (Fin N → Space) → ℝ) : ℝ :=
  ∫ x, f x * ψ x ^ 2

/-- The value of `A` in the ground state, or its least value if there are several: the lower limit of
`A ψ` as the energy of `ψ` tends to the lowest. -/
noncomputable def Particles.groundValue {N : ℕ} (S : Particles N) (A : ((Fin N → Space) → ℝ) → ℝ) : ℝ :=
  sSup {a | ∃ ε > 0, ∀ ψ, S.IsState ψ → S.energy ψ ≤ S.groundEnergy + ε → a ≤ A ψ}

noncomputable def nuclei : List (ℝ × Space) :=
  [(5, !₂[0.412, -1.495, 0]), (1, !₂[-1.817, -2.013, 0]), (2, !₂[-0.061, 2.372, 2.634]),
   (2, !₂[-0.061, 2.372, -2.634])]

noncomputable def quantity : ℝ :=
  (molecule 9 5 nuclei).groundEnergy

def Claim (bound : ℝ) : Prop :=
  bound ≤ quantity
```

## Numerical facts

These assertions were checked in ball arithmetic. The proof assumes them, as the proposition `Facts` about exact real numbers, with their definitions in the namespace `Numerics`. A body of `...` stands for an array in the certificate.

```python
# Left out here: 69 repetitive lines, which define qm_gauss_derivative, qm_gauss_coefficient, qm_boys_down, qm_hermite_coulomb, qm_expansion, qm_product, qm_overlap, qm_slopes, qm_triple, ua, uc, uo and more.

def sz() -> Real: ...
def cq(i: Nat, j: Nat) -> Real: ...
def sc(i: Nat, j: Nat) -> Real: ...
def gex(i: Nat) -> Real: ...
def vc(i: Nat, j: Nat) -> Real: ...
def ep() -> Real: ...
def de(i: Nat) -> Real: ...
def nv(i: Nat, j: Nat, k: Nat) -> Real: ...
def gp(i: Nat, j: Nat, k: Nat) -> Real: ...
def gq(i: Nat, j: Nat, k: Nat) -> Real: ...
def zz(i: Nat, j: Nat, k: Nat) -> Real: ...
def nn(i: Nat) -> Nat: ...
def ix(i: Nat, j: Nat, k: Nat) -> Nat: ...
def cl(i: Nat, j: Nat) -> Nat: ...
def cm(i: Nat, j: Nat) -> Nat: ...
def ck(i: Nat, j: Nat) -> Nat: ...
def nz() -> Nat: ...
def nb() -> Nat: ...
def um() -> Nat: ...
def nZ(A: Nat) -> Real:
    return real(5) if A==0 else real(1) if A==1 else real(2)
def nX(A: Nat, k: Nat) -> Real:
    return (real(0.412) if k==0 else real(-1.495) if k==1 else real(0)) if A==0 else (real(-1.817) if k==0 else real(-2.013) if k==1 else real(0)) if A==1 else (real(-0.061) if k==0 else real(2.372) if k==1 else real(2.634) if A==2 else real(-2.634))
def enuc() -> Real:
    return sum(nZ(A)*nZ(B)/sqrt(sum((nX(A,k)-nX(B,k))**2 for k in range(3))) for A in range(4) for B in range(A))
def th(A: Nat) -> Real:
    return 0.47 if A==0 else 0.18 if A==1 else 0.17484
def vt(A: Nat, t: Nat, r: Real) -> Real:
    return vc(A,t)*exp(-gex(t)*r**2)
def vlo(A: Nat, a: Real, b: Real) -> Real:
    return ep()+sum(min(vt(A,t,a),vt(A,t,b)) for t in range(34))
def vhi(A: Nat, a: Real, b: Real) -> Real:
    return ep()+sum(max(vt(A,t,a),vt(A,t,b)) for t in range(34))
def vab(A: Nat, a: Real) -> Real:
    return sum(abs(vt(A,t,a)) for t in range(34))
def rg(k: Nat) -> Real:
    return 0.001*(exp(real(k)*0.0004)-1)
def rh(k: Nat) -> Real:
    return 0.000001*(exp(real(k)*0.0001)-1)
def sg(A: Nat, r: Real) -> Real:
    return sum(sc(A,t)*exp(-se(t)*r**2) for t in range(10))
def sof(a: Real, r: Real) -> Real:
    return 2*a/sqrt(pi)*boys(0,a**2*r)
def wid(a: Real) -> Real:
    return 1/(2*pi*a**2)
def uu(A: Nat, r: Real) -> Real:
    return sum(cq(A,t)*sof(1/sqrt(wid(sz()+sg(A,r))+cv(t)),r**2) for t in range(10))
def mx(a: Real, b: Real, x: Real) -> Real:
    return max(a*x,b*x)
def eself() -> Real:
    return sum(cq(A,i)*sof(1/sqrt(cv(i)+cv(j)),sum((nX(A,k)-nX(B,k))**2 for k in range(3)))*cq(B,j) for A in range(4) for i in range(10) for B in range(4) for j in range(10))/2
@table(nb(),38)
def te(i: Nat, t: Nat) -> Real:
    return gex(t)+ba(i) if t<34 else ba(i)
@table(4,nb(),38,3)
def tc(A: Nat, i: Nat, t: Nat, k: Nat) -> Real:
    return (gex(t)*nX(A,k)+ba(i)*bc(i,k))/(gex(t)+ba(i)) if t<34 else bc(i,k)
def tl(t: Nat, k: Nat) -> Nat:
    return 2 if t==35+k else 0
@table(4,nb(),38)
def tk(A: Nat, i: Nat, t: Nat) -> Real:
    return vc(A,t)*exp(-(gex(t)*ba(i)/(gex(t)+ba(i)))*sum((nX(A,k)-bc(i,k))**2 for k in range(3))) if t<34 else ep()+3*ba(i) if t==34 else -2*ba(i)**2
def ss(a: Real, b: Real, r: Real) -> Real:
    x = a+b
    y = pi/x
    return exp(-(a*b/x)*r)*(y*sqrt(y))
@table(4,nb(),nb())
def hm(A: Nat, i: Nat, j: Nat) -> Real:
    return sum(tk(A,i,t)*prod(qm_overlap(te(i,t),tc(A,i,t,k),tl(t,k),ba(j),bc(j,k),0) for k in range(3)) for t in range(38))
def mm(l: Nat, m: Nat, h: Real, u: Real, v: Real) -> Real:
    return v*v+h if l==0 else u*u+h if m==0 else (u*u+h)*(v*v+h)+h*(4*u*v+2*h)
def mf(a: Real, x: Real, l: Nat, b: Real, y: Real, m: Nat) -> Real:
    return 1 if l==0 and m==0 else mm(l,m,1/(2*(a+b)),b*(y-x)/(a+b),a*(x-y)/(a+b))
def oo(A: Nat, i: Nat, t: Nat, B: Nat, j: Nat, s: Nat) -> Real:
    return ss(te(i,t),te(j,s),sum((tc(A,i,t,k)-tc(B,j,s,k))**2 for k in range(3)))*(1 if t<35 and s<35 else prod(mf(te(i,t),tc(A,i,t,k),tl(t,k),te(j,s),tc(B,j,s,k),tl(s,k)) for k in range(3)))
@table(nb(),nb(),4,4)
def gh(i: Nat, j: Nat, A: Nat, B: Nat) -> Real:
    return sum((0 if (t<34 and vc(A,t)==0) or (s<34 and vc(B,s)==0) else tk(A,i,t)*oo(A,i,t,B,j,s)*tk(B,j,s)) for t in range(38) for s in range(38)) if j<=i else 0
def trc() -> Real:
    return sum(zz(k,A,i)*(gh(i,j,A,B) if j<=i else gh(j,i,B,A))*zz(k,B,j) for k in range(nz()) for A in range(4) for i in range(nb()) for B in range(4) for j in range(nb()))
@table(nz(),4,nb())
def hz(k: Nat, A: Nat, j: Nat) -> Real:
    return sum(zz(k,A,i)*hm(A,i,j) for i in range(nb()))
@table(um(),um())
def us(p: Nat, q: Nat) -> Real:
    return prod(qm_overlap(ua(p),uc(p,k),0,ua(q),uc(q,k),0) for k in range(3))
@table(um(),um())
def uk(p: Nat, q: Nat) -> Real:
    return prod(qm_product(ua(p),uc(p,k),0,ua(q),uc(q,k),0,0) for k in range(3))
@table(um(),um(),3)
def ux(p: Nat, q: Nat, k: Nat) -> Real:
    return (ua(p)*uc(p,k)+ua(q)*uc(q,k))/(ua(p)+ua(q))
def un(p: Nat, q: Nat, A: Nat) -> Real:
    return 2*pi/(ua(p)+ua(q))*(uk(p,q)*boys(0,(ua(p)+ua(q))*sum((ux(p,q,k)-nX(A,k))**2 for k in range(3))))
def uh(p: Nat, q: Nat) -> Real:
    return sum(prod(qm_slopes(ua(p),uc(p,j),0,ua(q),uc(q,j),0) if j==k else qm_overlap(ua(p),uc(p,j),0,ua(q),uc(q,j),0) for j in range(3))/2 for k in range(3))-sum(nZ(A)*un(p,q,A) for A in range(4))
def ug(p: Nat, q: Nat, t: Nat, s: Nat) -> Real:
    a = ua(p)+ua(q)
    b = ua(t)+ua(s)
    return 2*pi**2*sqrt(pi/(a+b))/(a*b)*(uk(p,q)*uk(t,s)*boys(0,a*b/(a+b)*sum((ux(p,q,k)-ux(t,s,k))**2 for k in range(3))))
@table(2,5,5)
def uw(s: Nat, i: Nat, j: Nat) -> Real:
    return sum(uo(s,j,p)*sum(us(p,q)*uo(s,i,q) for q in range(um())) for p in range(um()))-sum(uw(s,k,j)*uw(s,k,i)/uw(s,k,k) for k in range(i))
@table(2,5,um())
def uv(s: Nat, i: Nat, p: Nat) -> Real:
    return (uo(s,i,p)-sum(uw(s,k,i)/sqrt(uw(s,k,k))*uv(s,k,p) for k in range(i)))/sqrt(uw(s,i,i))
@table(um(),um())
def dp(p: Nat, q: Nat) -> Real:
    return sum(uv(0,i,p)*uv(0,i,q) for i in range(5))
@table(um(),um())
def dq(p: Nat, q: Nat) -> Real:
    return sum(uv(1,i,p)*uv(1,i,q) for i in range(4))
def eup() -> Real:
    return enuc()+sum((dp(p,q)+dq(p,q))*uh(p,q) for p in range(um()) for q in range(um()))+sum(((dp(p,q)+dq(p,q))*(dp(t,s)+dq(t,s))-dp(p,s)*dp(q,t)-dq(p,s)*dq(q,t))*ug(p,q,t,s) for p in range(um()) for q in range(um()) for t in range(um()) for s in range(um()))/2
def elo() -> Real:
    return enuc()-eself()-9*(sz()+sum(de(A) for A in range(4)))-2*trc()
assert all(0<gex(t) for t in range(34))
assert all(0<ba(i) for i in range(nb()))
assert 0<sz()
assert all(0<cv(t) and 0<se(t) for t in range(10))
assert all(0<=cq(A,t) and 0<=sc(A,t) for A in range(4) for t in range(10))

assert all(mx(rh(k),rh(k+1),th(A)*vhi(A,rh(k),rh(k+1))+sg(A,rh(k))-uu(A,rh(k+1))-de(A))+nZ(A)<=0.00001/rh(k+1) for A in range(4) for k in range(212000))
assert all(rh(212000)*(th(A)*(ep()+vab(A,rh(212000)))+sg(A,rh(212000))-de(A))+nZ(A)<=0 for A in range(4))

assert all(max(gp(A,l,k)+2*gp(A,l,k)**2,gq(A,l,k)+2*gq(A,l,k)**2)+mx(rg(k),rg(k+1),(gq(A,l,k)-gp(A,l,k))/(rg(k+1)-rg(k)))+mx(rg(k)**2,rg(k+1)**2,-vlo(A,rg(k),rg(k+1)))<=real(l)*(real(l)+1)/2 for A in range(4) for l in range(4) for k in range(33000))
assert all(vab(A,rg(33000))<=ep() and 0<=gp(A,l,33000) for A in range(4) for l in range(4))
assert all(gq(A,l,k)==gp(A,l,k+1) or (l<3 and all(ix(A,l,k)+m<nn(A) and cl(A,ix(A,l,k)+m)==l and cm(A,ix(A,l,k)+m)==m and ck(A,ix(A,l,k)+m)==k+1 for m in range(2*l+1))) for A in range(4) for l in range(4) for k in range(33000))

assert all(psd(nb(),lambda i,j: sum(hm(A,k,i)*hm(A,k,j) for k in range(nb()))-(0.000000000000000000000001 if i==j else 0)) for A in range(4))
assert all(psd(nn(A),lambda i,j: -sum(nv(A,i,p)*hm(A,p,q)*nv(A,j,q) for p in range(nb()) for q in range(nb()))-(0.5 if i==j else 0)) for A in range(4))
assert psd(4*nb(),lambda i,j: (th(i//nb())*hm(i//nb(),i%nb(),j%nb()) if i//nb()==j//nb() else 0)+sum(hz(k,i//nb(),i%nb())*hz(k,j//nb(),j%nb()) for k in range(nz())))

assert all(0<ua(p) for p in range(um()))
assert all(0<uw(s,i,i) for s in range(2) for i in range(5))

assert -34.65925<=show(elo())
assert show(eup())<-30.54438
```

The certificate's arrays, by value or by size: ua: 50; uc: 50 × 3; uo: 2 × 5 × 50; ba: 236; bc: 236 × 3; cv: 10; se: 10; sz = 0.3318949257261281; cq: 4 × 10; sc: 4 × 10; gex: 34; vc: 4 × 34; ep = 0.48845290540898795; de = [0.23357286554222434, 0.09192152297361783, 0.08940110598170746, 0.08940110598170746]; nn = [9, 5, 9, 9]; nv: 4 × 30 × 236; gp: 4 × 4 × 33001; gq: 4 × 4 × 33001; ix: 4 × 4 × 33001; cl: 4 × 30; cm: 4 × 30; ck: 4 × 30; zz: 32 × 4 × 236; nz = 32; nb = 236; um = 50.

The calls to `show` printed:

```text
[-34.65904944623308318645689 +/- 3.06e-24]
[-30.54438937540036683936838 +/- 1.90e-24]
```

## Proof

Comments that start with `-->` or `/->` are Lean's own output: what is new in the first goal and its hypotheses before the next tactic, apart from very long entries. In them, … is a subterm that hasn't changed since that goal or hypothesis was last shown.

```lean
-- Left out here: 1238 repetitive declarations (Config, unit, unitOf, …, Facts).
section
open QM Numerics Finset
noncomputable section
def pt (X:ℕ→ℝ):Space := !₂[X 0,X 1,X 2]
@[simp] lemma pta (X) (k:Fin 3): pt X k=X k := by fin_cases k <;> rfl
lemma ns (x y:Space): ‖x-y‖^2=∑k,(x k-y k)^2 := by simp [EuclideanSpace.norm_sq_eq]
def vr (A:ℕ) (r:ℝ):ℝ := ep+∑t∈range 34,vt A t r
@[fun_prop] lemma vrc (A): Continuous (vr A) := by unfold vr vt; /-> ⊢ Continuous fun r => ep + ∑ t ∈ range 34, vc A t * Real.exp (-gex t * r ^ 2) -/ fun_prop
def VV (A:ℕ) (x:Space) := vr A ‖x-pt (nX A)‖
lemma wV (h:Nu.Facts) (A): Weight (VV A) := by
  have : ∀t:Fin 34,Trial fun x:Space=>vt A t ‖x-pt (nX A)‖ := fun t=>by
    --> t : Fin 34  ⊢ Trial fun x => vt A ↑t ‖x - pt (nX A)‖
    have := h.1 t t.2
    --> this : 0 < gex ↑t
    unfold vt; /-> ⊢ Trial fun x => vc A ↑t * Real.exp (-gex ↑t * ‖x - pt (nX A)‖ ^ 2) -/ fun_prop (disch:=positivity)
  unfold VV vr; simp only [sum_range]
  --> ⊢ Weight fun x => ep + ∑ i, vt A ↑i ‖x - pt (nX A)‖
  have k (u:Fin 34→Space→ℝ) (p:∀t,Trial (u t)):Weight fun x=>ep+∑t,u t x := by fun_prop
  exact k _ this
lemma mxl {a b r:ℝ} (h:a ≤ r) (g:r ≤ b) (x): r*x ≤ mx a b x := by
  unfold mx
  rcases le_total 0 x with k|k
  · exact le_max_of_le_right (by nlinarith)
  · exact le_max_of_le_left (by nlinarith)
lemma ea {e a r:ℝ} (h:0<e) (g:0 ≤ a) (k:a ≤ r): Real.exp (-e*r^2) ≤ Real.exp (-e*a^2) := by
  simp only [neg_mul]; gcongr
lemma vb (h:Nu.Facts) (A) {a b r:ℝ} (z:0 ≤ a) (p:a ≤ r) (q:r ≤ b): vlo A a b ≤ vr A r ∧ vr A r ≤ vhi A a b := by
  unfold vlo vhi vr
  --> ⊢ ep + ∑ t ∈ range 34, min (vt A t a) (vt A t b) ≤ ep + ∑ t ∈ range 34, vt A t r ∧ ep + ∑ t ∈ range 34, vt A t r ≤ ep + ∑ t ∈ range 34, max (vt A t a) (vt A t b)
  constructor <;> gcongr with t ht <;> have e:=h.1 t (mem_range.1 ht) <;> have u:=ea e z p <;> have v:=ea e (z.trans p) q <;> simp only [vt,min_le_iff,le_max_iff] <;> rcases le_total 0 (vc A t) with k|k <;> first | (left;nlinarith) | (right;nlinarith)
lemma vtail (h:Nu.Facts) (A) {a r:ℝ} (z:0 ≤ a) (p:a ≤ r): |vr A r-ep| ≤ vab A a := by
  simp only [vr,vab,add_sub_cancel_left]
  --> ⊢ |∑ t ∈ range 34, vt A t r| ≤ ∑ t ∈ range 34, |vt A t a|
  refine (abs_sum_le_sum_abs _ _).trans (sum_le_sum fun t ht=>?_)
  --> t : ℕ;  ht : t ∈ range 34  ⊢ |vt A t r| ≤ |vt A t a|
  simp only [vt,abs_mul,Real.abs_exp]
  --> ⊢ |vc A t| * Real.exp (-gex t * r ^ 2) ≤ |vc A t| * Real.exp (-gex t * a ^ 2)
  exact mul_le_mul_of_nonneg_left (ea (h.1 t (mem_range.1 ht)) z p) (abs_nonneg _)
lemma nuc: nuclei=nucleiOf 4 nZ nX := by
  simp [nuclei,nucleiOf,List.range_succ,nZ,nX]
lemma nre: nuclearRepulsion nuclei=enuc := by rw [nuc,nuclearRepulsion_nucleiOf];/-> ⊢ ∑ a ∈ range 4, ∑ b ∈ range a, nZ a * nZ b / √(∑ k ∈ range 3, (nX a k - nX b k) ^ 2) = enuc -/ rfl
lemma thp (A): 0 ≤ th A := by unfold th; /-> ⊢ 0 ≤ if A = 0 then 0.47 else if A = 1 then 0.18 else 0.17484 -/ split_ifs <;> norm_num
end
end

-- Module Po
def Po.Facts : Prop :=
  (∀ «A» : ℕ, «A» < (4 : ℕ) → (∀ «k» : ℕ, «k» < (212000 : ℕ) → (((Numerics.«mx» (Numerics.«rh» «k») (Numerics.«rh» («k» + (1 : ℕ))) (((((Numerics.«th» «A») * (Numerics.«vhi» «A» (Numerics.«rh» «k») (Numerics.«rh» («k» + (1 : ℕ))))) + (Numerics.«sg» «A» (Numerics.«rh» «k»))) - (Numerics.«uu» «A» (Numerics.«rh» («k» + (1 : ℕ))))) - (Numerics.«de» «A»))) + (Numerics.«nZ» «A»)) ≤ ((0.00001 : ℝ) / (Numerics.«rh» («k» + (1 : ℕ))))))) ∧
  (∀ «A» : ℕ, «A» < (4 : ℕ) → ((((Numerics.«rh» (212000 : ℕ)) * ((((Numerics.«th» «A») * ((Numerics.«ep») + (Numerics.«vab» «A» (Numerics.«rh» (212000 : ℕ))))) + (Numerics.«sg» «A» (Numerics.«rh» (212000 : ℕ)))) - (Numerics.«de» «A»))) + (Numerics.«nZ» «A»)) ≤ (0 : ℝ))) ∧
  True
section
open QM Numerics Finset
set_option maxHeartbeats 1000000
noncomputable section
lemma sofe (a r):sof a (r^2)=softCoulomb a r := (softCoulomb_eq_boys a r).symm
lemma sgp (h:Nu.Facts) {A} (a:A<4) (r):0 ≤ sg A r := sum_nonneg fun t b=>mul_nonneg (h.2.2.2.2.1 A a t (mem_range.1 b)).2 (Real.exp_pos _).le
lemma sga (h:Nu.Facts) {A} (a:A<4) {r s:ℝ} (z:0 ≤ r) (k:r ≤ s):sg A s ≤ sg A r := sum_le_sum fun t b=>mul_le_mul_of_nonneg_left (ea (h.2.2.2.1 t (mem_range.1 b)).2 z k) (h.2.2.2.2.1 A a t (mem_range.1 b)).2
lemma uul (h:Nu.Facts) {A} (a:A<4) {r b s:ℝ} (z:0 ≤ r) (k:r ≤ b) (l:sz+sg A b ≤ s):uu A b ≤ ∑t∈range 10,cq A t*softCoulomb (1/√(wid s+cv t)) r := by
  refine sum_le_sum fun t c=>mul_le_mul_of_nonneg_left ?_ (h.2.2.2.2.1 A a t (mem_range.1 c)).1
  --> t : ℕ;  c : t ∈ range 10
  --> ⊢ sof (1 / √(wid (sz + sg A b) + cv t)) (b ^ 2) ≤ softCoulomb (1 / √(wid s + cv t)) r
  have p:=add_pos_of_pos_of_nonneg h.2.2.1 (sgp h a b)
  --> p : 0 < sz + sg A b
  have q:=p.trans_le l
  --> q : 0 < s
  have v:=(h.2.2.2.1 t (mem_range.1 c)).1
  --> v : 0 < cv t
  rw [sofe]
  --> ⊢ softCoulomb (1 / √(wid (sz + sg A b) + cv t)) b ≤ softCoulomb (1 / √(wid s + cv t)) r
  refine (softCoulomb_mono b (show _ ≤ 1/√(wid s+cv t) by unfold wid;gcongr)).trans ?_
  --> ⊢ (fun x => softCoulomb x b) (1 / √(wid s + cv t)) ≤ softCoulomb (1 / √(wid s + cv t)) r
  refine mul_le_mul_of_nonneg_left (intervalIntegral.integral_mono (by positivity) (Continuous.intervalIntegrable (by fun_prop) _ _) (Continuous.intervalIntegrable (by fun_prop) _ _) fun t=>?_) (by positivity)
  --> c : t✝ ∈ range 10;  v : 0 < cv t✝;  t : ℝ  ⊢ Real.exp (-t ^ 2 * b ^ 2) ≤ Real.exp (-t ^ 2 * r ^ 2)
  simp only [neg_mul];/-> ⊢ Real.exp (-(t ^ 2 * b ^ 2)) ≤ Real.exp (-(t ^ 2 * r ^ 2)) -/ gcongr
lemma rhp (k):0 ≤ rh k := mul_nonneg (by norm_num) (sub_nonneg.2 (Real.one_le_exp (by positivity)))
lemma pw (h:Nu.Facts) (g:Po.Facts) {A} (a:A<4) {r:ℝ} (z:0<r):th A*vr A r+sg A r-uu A r-de A+nZ A/r ≤ 0.00001*(1/r^2) := by
  suffices k : r*(th A*vr A r+sg A r-uu A r-de A)+nZ A ≤ 0.00001/r by
    --> k : r * (th A * vr A r + sg A r - uu A r - de A) + nZ A ≤ 1e-5 / r
    refine le_of_mul_le_mul_left ?_ z
    --> ⊢ r * (th A * vr A r + sg A r - uu A r - de A + nZ A / r) ≤ r * (1e-5 * (1 / r ^ 2))
    convert k using 1 <;> first | rfl | field_simp
  have s:∀k ≤ 212000,r ≤ rh k→ r*(th A*vr A r+sg A r-uu A r-de A)+nZ A ≤ 0.00001/r := by
    intro k
    --> k : ℕ  ⊢ k ≤ 212000 → r ≤ rh k → r * (th A * vr A r + sg A r - uu A r - de A) + nZ A ≤ 1e-5 / r
    induction k with
    --> ⊢ 0 ≤ 212000 → r ≤ rh 0 → r * (th A * vr A r + sg A r - uu A r - de A) + nZ A ≤ 1e-5 / r
    | zero => intro _ b;simp [rh] at b;/-> a✝ : 0 ≤ 212000;  b : r ≤ 0 -/ linarith
    | succ k ih =>
      --> ih : k ≤ 212000 → r ≤ rh k → r * (th A * vr A r + sg A r - uu A r - de A) + nZ A ≤ 1e-5 / r
      --> ⊢ k + 1 ≤ 212000 → r ≤ rh (k + 1) → r * (th A * vr A r + sg A r - uu A r - de A) + nZ A ≤ 1e-5 / r
      intro b v
      --> b : k + 1 ≤ 212000;  v : r ≤ rh (k + 1)
      rcases le_total r (rh k) with u|u
      --> u : r ≤ rh k
      · exact ih (by omega) u
      --> u : rh k ≤ r
      refine le_trans (add_le_add (le_trans ?_ (mxl u v _)) le_rfl) ((g.1 A a k b).trans (by gcongr))
      --> ⊢ … ≤ r * (th A * vhi A (rh k) (rh (k + 1)) + sg A (rh k) - uu A (rh (k + 1)) - de A)
      have p:=mul_le_mul_of_nonneg_left (vb h A (rhp k) u v).2 (thp A)
      --> p : th A * vr A r ≤ th A * vhi A (rh k) (rh (k + 1))
      have q:uu A (rh (k+1)) ≤ uu A r := by simpa only [uu,sofe] using uul h a z.le v (add_le_add le_rfl (sga h a z.le v))
      exact mul_le_mul_of_nonneg_left (by linarith [sga h a (rhp k) u]) z.le
  rcases le_total r (rh 212000) with u|u
  --> u : r ≤ rh 212000
  · exact s _ le_rfl u
  --> u : rh 212000 ≤ r
  have k:=g.2.1 A a
  --> k : rh 212000 * (th A * (ep + vab A (rh 212000)) + sg A (rh 212000) - de A) + nZ A ≤ 0
  have p:=rhp 212000
  --> p : 0 ≤ rh 212000
  generalize rh 212000=R at *
  --> R : ℝ;  u : R ≤ r;  k : R * (th A * (ep + vab A R) + sg A R - de A) + nZ A ≤ 0;  p : 0 ≤ R
  have Z:0<nZ A := by unfold nZ;/-> ⊢ 0 < if A = 0 then 5 else if A = 1 then 1 else 2 -/ split_ifs <;> norm_num
  have U:0 ≤ uu A r := sum_nonneg fun t c=>mul_nonneg (h.2.2.2.2.1 A a t (mem_range.1 c)).1 (by rw [sofe];/-> t : ℕ;  c : t ∈ range 10  ⊢ 0 ≤ softCoulomb (1 / √(wid (sz + sg A r) + cv t)) r -/ exact softCoulomb_nonneg (by positivity) _)
  have m:th A*vr A r+sg A r-uu A r-de A ≤ th A*(ep+vab A R)+sg A R-de A := by linarith [sga h a p u,mul_le_mul_of_nonneg_left (abs_le.1 (vtail h A p u)).2 (thp A)]
  generalize th A*(ep+vab A R)+sg A R-de A=M at *
  --> M : ℝ;  k : R * M + nZ A ≤ 0;  m : th A * vr A r + sg A r - uu A r - de A ≤ M
  have n:M ≤ 0 := by by_contra! c;/-> c : 0 < M  ⊢ False -/ nlinarith only [c,k,p,Z]
  exact le_trans (b:=0) (by nlinarith only [n,m,z,u,k,Z]) (by positivity)
def vtot (y:Space):ℝ := ∑A∈range 4,(th A*VV A y-0.00001*(1/‖y-pt (nX A)‖^2))
lemma ons (h:Nu.Facts) (g:Po.Facts):∀ᵐ x:Config 9,elo+2*trc+∑i,vtot (x i) ≤ (molecule 9 5 nuclei).potential x := by
  have e:∀ᵐ x:Config 9,∀i A,x i≠pt (nX A):=ae_all_iff.2 fun i=>ae_all_iff.2 fun A=>ae_particle (volume.ae_ne _) i
  filter_upwards [e,ae_distinct] with x e d
  --> x : Config 9;  e : ∀ (i : Fin 9) (A : ℕ), x i ≠ pt (nX A);  d : ∀ (i j : Fin 9), i ≠ j → x i ≠ x j
  let s (i:Fin 9):=sz+∑A∈range 4,sg A ‖x i-pt (nX A)‖
  have sp(i):0<s i:=add_pos_of_pos_of_nonneg h.2.2.1 (sum_nonneg fun A a=>sgp h (mem_range.1 a) _)
  have o:=(onsager_clouds x (w:=fun i=>wid (s i)) (fun i=>by have:=sp i;unfold wid;positivity) (range 4 ×ˢ range 10) (fun p=>cq p.1 p.2) (fun p=>pt (nX p.1)) (v:=fun p=>cv p.2) (fun p a=>(h.2.2.2.1 _ (mem_range.1 (mem_product.1 a).2)).1)).trans
    (sum_le_sum fun i _=>sum_le_sum fun j b=>softCoulomb_le _ (norm_sub_pos_iff.2 (d i j (mem_Iio.1 b).ne')))
  --> o : ∑ i, (∑ a ∈ range 4 ×ˢ range 10, cq a.1 a.2 * softCoulomb (1 / √(wid (s i) + cv a.2)) ‖x i - pt (nX a.1)‖ - 1 / √(2 * Real.pi * wid (s i))) - (∑ a ∈ range 4 ×ˢ range 10, ∑ b ∈ range 4 ×ˢ range 10, cq a.1 a.2 * softCoulomb (1 / √(cv a.2 + cv b.2)) ‖pt (nX a.1) - pt (nX b.1)‖ * cq b.1 b.2) / 2 ≤ ∑ i, ∑ i_1 < i, 1 / ‖x i - x i_1‖
  have w(i):1/√(2*Real.pi*wid (s i))=s i := by
    have:=sp i
    --> this : 0 < s i
    rw [show 2*Real.pi*wid (s i)=(1/s i)^2 by unfold wid;field_simp,Real.sqrt_sq (by positivity),one_div_one_div]
  have n(A B):∑k∈range 3,(nX A k-nX B k)^2=‖pt (nX A)-pt (nX B)‖^2 := by simp only [ns,sum_range,pta]
  simp only [w,sum_product] at o
  --> o : ∑ x_1, (∑ x_2 ∈ range 4, ∑ x_3 ∈ range 10, cq x_2 x_3 * softCoulomb (1 / √(wid (s x_1) + cv x_3)) ‖x x_1 - pt (nX x_2)‖ - s x_1) - (∑ x ∈ range 4, ∑ x_1 ∈ range 10, ∑ x_2 ∈ range 4, ∑ x_3 ∈ range 10, cq x x_1 * softCoulomb (1 / √(cv x_1 + cv x_3)) ‖pt (nX x) - pt (nX x_2)‖ * cq x_2 x_3) / 2 ≤ ∑ i, ∑ i_1 < i, 1 / ‖x i - x i_1‖
  have k:=sum_le_sum (s:=univ) fun i _=>sum_le_sum (s:=range 4) fun A a=>add_le_add (pw h g (mem_range.1 a) (norm_sub_pos_iff.2 (e i A)))
    (uul h (mem_range.1 a) (s:=s i) (norm_nonneg (x i-pt (nX A))) le_rfl (add_le_add le_rfl (single_le_sum (f:=fun A=>sg A ‖x i-pt (nX A)‖) (fun B b=>sgp h (mem_range.1 b) _) a)))
  --> k : ∑ i, ∑ i_1 ∈ range 4, (th i_1 * vr i_1 ‖x i - pt (nX i_1)‖ + sg i_1 ‖x i - pt (nX i_1)‖ - uu i_1 ‖x i - pt (nX i_1)‖ - de i_1 + nZ i_1 / ‖x i - pt (nX i_1)‖ + uu i_1 ‖x i - pt (nX i_1)‖) ≤ ∑ i, ∑ i_1 ∈ range 4, (1e-5 * (1 / ‖x i - pt (nX i_1)‖ ^ 2) + ∑ t ∈ range 10, cq i_1 t * softCoulomb (1 / √(wid (s i) + cv t)) ‖x i - pt (nX i_1)‖)
  have S:∑i,s i=9*sz+∑i,∑A∈range 4,sg A ‖x i-pt (nX A)‖ := by simp [s,sum_add_distrib]
  simp only [molecule,nre,elo,eself,n,sofe]
  --> ⊢ enuc - (∑ x ∈ range 4, ∑ x_1 ∈ range 10, ∑ x_2 ∈ range 4, ∑ x_3 ∈ range 10, cq x x_1 * softCoulomb (1 / √(cv x_1 + cv x_3)) ‖pt (nX x) - pt (nX x_2)‖ * cq x_2 x_3) / 2 - 9 * (sz + ∑ A ∈ range 4, de A) - 2 * trc + 2 * trc + ∑ i, vtot (x i) ≤ coulomb nuclei x + enuc
  simp only [coulomb,nuc,sum_nucleiOf,vtot,VV,pt,sum_add_distrib,sum_sub_distrib,sum_const,card_univ,Fintype.card_fin,nsmul_eq_mul,Nat.cast_ofNat] at o k S ⊢
  --> S : ∑ i, s i = 9 * sz + ∑ i, ∑ A ∈ range 4, sg A ‖x i - !₂[nX A 0, nX A 1, nX A 2]‖
  --> o : ∑ x_1, ∑ x_2 ∈ range 4, ∑ x_3 ∈ range 10, cq x_2 x_3 * softCoulomb (1 / √(wid (s x_1) + cv x_3)) ‖x x_1 - !₂[nX x_2 0, nX x_2 1, nX x_2 2]‖ - ∑ x, s x - (∑ x ∈ range 4, ∑ x_1 ∈ range 10, ∑ x_2 ∈ range 4, ∑ x_3 ∈ range 10, cq x x_1 * softCoulomb (1 / √(cv x_1 + cv x_3)) ‖!₂[nX x 0, nX x 1, nX x 2] - !₂[nX x_2 0, nX x_2 1, nX x_2 2]‖ * cq x_2 x_3) / 2 ≤ ∑ i, ∑ i_1 < i, 1 / ‖x i - x i_1‖
  --> ⊢ (long)
  linarith only [o,k,S]
end
end

-- Module Ga
section
open QM Numerics Finset
set_option maxHeartbeats 1000000
noncomputable section
def bu (i:ℕ) := gto (ba i) (pt (bc i)) (fun _=>0)
def bt (A i t:ℕ) := gto (te i t) (pt (tc A i t)) (fun k=>tl t k)
def bF (A i:ℕ) (x:Space) := ∑t∈range 38,tk A i t*bt A i t x
lemma tep (h:Nu.Facts) {i} (a:i<nb) (t):0<te i t := by
  have:=h.2.1 i a
  --> this : 0 < ba i
  unfold te;split_ifs with k
  --> k : t < 34  ⊢ 0 < gex t + ba i
  · exact add_pos (h.1 t k) this
  --> k : ¬t < 34  ⊢ 0 < ba i
  · exact this
lemma buT (h:Nu.Facts) {i} (a:i<nb):Trial (bu i) := by
  have:=h.2.1 i a
  --> this : 0 < ba i
  unfold bu;/-> ⊢ Trial (gto (ba i) (pt (bc i)) fun x => 0) -/ fun_prop (disch:=assumption)
lemma btT (h:Nu.Facts) {i} (a:i<nb) (A t):Trial (bt A i t) := by
  have:=tep h a t
  --> this : 0 < te i t
  unfold bt;/-> ⊢ Trial (gto (te i t) (pt (tc A i t)) fun k => tl t ↑k) -/ fun_prop (disch:=assumption)
lemma bFT (h:Nu.Facts) {i} (a:i<nb) (A):Trial (bF A i) := by
  have:=btT h a A
  --> this : ∀ (t : ℕ), Trial (bt A i t)
  unfold bF;/-> ⊢ Trial fun x => ∑ t ∈ range 38, tk A i t * bt A i t x -/ fun_prop
lemma bgreen (h:Nu.Facts) {i} (a:i<nb) (A) {f} (t:Trial f):form₁ (VV A) (bu i) f=∫x,bF A i x*f x := by
  have:=bFT h a A
  --> this : Trial (bF A i)
  refine green₁ [] (wV h A) (buT h a) t (by fun_prop) (fun x _=>?_) fun x _=>?_
  --> x : Space;  x✝ : x ∉ []  ⊢ ContDiffAt ℝ 2 (bu i) x
  · unfold bu gto;simp only [ns];/-> ⊢ ContDiffAt ℝ 2 (fun x => (∏ x_1, (x.ofLp x_1 - (pt (bc i)).ofLp x_1) ^ 0) * Real.exp (-ba i * ∑ x_1, (x.ofLp x_1 - (pt (bc i)).ofLp x_1) ^ 2)) x -/ fun_prop
  --> x : Space;  x✝ : x ∉ []  ⊢ -lap (bu i) x / 2 + VV A x * bu i x = bF A i x
  have e:∑t∈range 34,tk A i t*bt A i t x=(VV A x-ep)*bu i x := by
    simp only [VV,vr,add_sub_cancel_left,sum_mul]
    --> ⊢ ∑ t ∈ range 34, tk A i t * bt A i t x = ∑ i_1 ∈ range 34, vt A i_1 ‖x - pt (nX A)‖ * bu i x
    refine sum_congr rfl fun t k=>?_
    --> t : ℕ;  k : t ∈ range 34  ⊢ tk A i t * bt A i t x = vt A t ‖x - pt (nX A)‖ * bu i x
    rw [mem_range] at k
    --> k : t < 34
    have p:=add_pos (h.1 t k) (h.2.1 i a)
    --> p : 0 < gex t + ba i
    have z(j):tl t j=0 := if_neg (by omega)
    simp only [tk,bt,te,tc,k,if_true,gto,z,bu,vt,pow_zero,prod_const_one,one_mul,ns,pta,mul_assoc,←Real.exp_add,sum_range,Fin.sum_univ_three]
    congr 2;field_simp;ring
  rw [bF,sum_range_succ,sum_range_succ,sum_range_succ,sum_range_succ,e]
  --> ⊢ -lap (bu i) x / 2 + VV A x * bu i x = (VV A x - ep) * bu i x + tk A i 34 * bt A i 34 x + tk A i 35 * bt A i 35 x + tk A i 36 * bt A i 36 x + tk A i 37 * bt A i 37 x
  simp [bu,lap_gto,tk,bt,te,tc,tl,gto,ns,Fin.sum_univ_three,Fin.prod_univ_three]
  ring
lemma hme (h:Nu.Facts) {i j} (a:i<nb) (b:j<nb) (A):form₁ (VV A) (bu i) (bu j)=hm A i j := by
  have p:=btT h a A
  --> p : ∀ (t : ℕ), Trial (bt A i t)
  have q:=buT h b
  --> q : Trial (bu j)
  rw [bgreen h a A q]
  --> ⊢ ∫ (x : Space), bF A i x * bu j x = hm A i j
  simp only [bF,sum_mul,mul_assoc]
  --> ⊢ ∫ (x : Space), ∑ x_1 ∈ range 38, tk A i x_1 * (bt A i x_1 x * bu j x) = hm A i j
  rw [integral_finsetSum _ (fun _ _=>by fun_prop)]
  --> ⊢ ∑ i_1 ∈ range 38, ∫ (a : Space), tk A i i_1 * (bt A i i_1 a * bu j a) = hm A i j
  refine sum_congr rfl fun t _=>?_
  --> t : ℕ;  x✝ : t ∈ range 38
  --> ⊢ ∫ (a : Space), tk A i t * (bt A i t a * bu j a) = tk A i t * ∏ k ∈ range 3, qm_overlap (te i t) (tc A i t k) (tl t k) (ba j) (bc j k) 0
  rw [integral_const_mul,bt,bu,gto_overlap (add_pos (tep h a t) (h.2.1 j b))]
  --> ⊢ tk A i t * ∏ k, qm_overlap (te i t) ((pt (tc A i t)).ofLp k) (tl t ↑k) (ba j) ((pt (bc j)).ofLp k) 0 = …
  simp only [prod_range,pta]
lemma mfe (a x b y t s k):qm_overlap a x (tl t k) b y (tl s k)=Real.exp (-(a*b/(a+b))*(x-y)^2)*mf a x (tl t k) b y (tl s k)*√(Real.pi/(a+b)) := by
  have e (h u v):qm_expansion (tl t k) (tl s k) 0 h u v=if tl t k=0 ∧ tl s k=0 then 1 else mm (tl t k) (tl s k) h u v := by
    by_cases p:t=35+k <;> by_cases q:s=35+k <;> simp [tl,p,q,mm,qm_expansion] <;> ring
  simp only [qm_overlap,qm_product,e,mf]
lemma ghe (h:Nu.Facts) {i j} (a:i<nb) (c:j ≤ i) (A B):∫x,bF A i x*bF B j x=gh i j A B := by
  have b:=c.trans_lt a
  --> b : j < nb
  have p:=btT h a A
  --> p : ∀ (t : ℕ), Trial (bt A i t)
  have q:=btT h b B
  --> q : ∀ (t : ℕ), Trial (bt B j t)
  unfold bF
  --> ⊢ ∫ (x : Space), (∑ t ∈ range 38, tk A i t * bt A i t x) * ∑ t ∈ range 38, tk B j t * bt B j t x = gh i j A B
  rw [integral_sum_mul_sum _ _ _ _ (fun _ _ _ _=>by fun_prop),gh,if_pos c]
  --> ⊢ ∑ i_1 ∈ range 38, ∑ j_1 ∈ range 38, (tk A i i_1 * ∫ (x : Space), bt A i i_1 x * bt B j j_1 x) * tk B j j_1 = ∑ t ∈ range 38, ∑ s ∈ range 38, if t < 34 ∧ vc A t = 0 ∨ s < 34 ∧ vc B s = 0 then 0 else tk A i t * oo A i t B j s * tk B j s
  refine sum_congr rfl fun t _=>sum_congr rfl fun s _=>?_
  --> t : ℕ;  x✝¹ : t ∈ range 38;  s : ℕ;  x✝ : s ∈ range 38
  --> ⊢ (tk A i t * ∫ (x : Space), bt A i t x * bt B j s x) * tk B j s = …
  split_ifs with zero
  --> zero : t < 34 ∧ vc A t = 0 ∨ s < 34 ∧ vc B s = 0
  --> ⊢ (tk A i t * ∫ (x : Space), bt A i t x * bt B j s x) * tk B j s = 0
  · rcases zero with ⟨u,v⟩|⟨u,v⟩ <;> simp [tk,u,v]
  --> zero : ¬(t < 34 ∧ vc A t = 0 ∨ s < 34 ∧ vc B s = 0)
  --> ⊢ (tk A i t * ∫ (x : Space), bt A i t x * bt B j s x) * tk B j s = tk A i t * oo A i t B j s * tk B j s
  have z:=add_pos (tep h a t) (tep h b s)
  --> z : 0 < te i t + te j s
  rw [bt,bt,gto_overlap z,oo]
  --> ⊢ (tk A i t * ∏ k, qm_overlap (te i t) ((pt (tc A i t)).ofLp k) (tl t ↑k) (te j s) ((pt (tc B j s)).ofLp k) (tl s ↑k)) * tk B j s = tk A i t * (ss (te i t) (te j s) (∑ k ∈ range 3, (tc A i t k - tc B j s k) ^ 2) * if t < 35 ∧ s < 35 then 1 else ∏ k ∈ range 3, mf (te i t) (tc A i t k) (tl t k) (te j s) (tc B j s k) (tl s k)) * tk B j s
  congr 2
  --> ⊢ ∏ k, qm_overlap (te i t) ((pt (tc A i t)).ofLp k) (tl t ↑k) (te j s) ((pt (tc B j s)).ofLp k) (tl s ↑k) = ss (te i t) (te j s) (∑ k ∈ range 3, (tc A i t k - tc B j s k) ^ 2) * if t < 35 ∧ s < 35 then 1 else ∏ k ∈ range 3, mf (te i t) (tc A i t k) (tl t k) (te j s) (tc B j s k) (tl s k)
  rw [ite_eq_right_iff.2 (by
    --> ⊢ t < 35 ∧ s < 35 → 1 = ∏ k ∈ range 3, mf (te i t) (tc A i t k) (tl t k) (te j s) (tc B j s k) (tl s k)
    intro k
    --> k : t < 35 ∧ s < 35
    have u (j):tl t j=0 := if_neg (by omega)
    have v (j):tl s j=0 := if_neg (by omega)
    simp [mf,u,v])]
  --> ⊢ ∏ k, qm_overlap (te i t) ((pt (tc A i t)).ofLp k) (tl t ↑k) (te j s) ((pt (tc B j s)).ofLp k) (tl s ↑k) = ss (te i t) (te j s) (∑ k ∈ range 3, (tc A i t k - tc B j s k) ^ 2) * ∏ k ∈ range 3, mf (te i t) (tc A i t k) (tl t k) (te j s) (tc B j s k) (tl s k)
  simp only [mfe,pta,ss,sum_range,prod_range,Fin.sum_univ_three,Fin.prod_univ_three,mul_add,Real.exp_add]
  have w:=Real.mul_self_sqrt (div_pos Real.pi_pos z).le
  --> w : √(Real.pi / (te i t + te j s)) * √(Real.pi / (te i t + te j s)) = Real.pi / (te i t + te j s)
  --> ⊢ (long)
  generalize √(Real.pi/(te i t+te j s))=y at *
  --> y : ℝ;  w : y * y = Real.pi / (te i t + te j s)  ⊢ (long)
  rw [←w];ring
def II := range 4 ×ˢ range nb
lemma IIm {p} (h:p∈II):p.2<nb := mem_range.1 (mem_product.1 h).2
def ph (k:ℕ) (x:Space) := ∑p∈II,zz k p.1 p.2*bF p.1 p.2 x
lemma tsumT {ι:Type} (s:Finset ι) (c:ι→ℝ) {u:ι→Space→ℝ} (h:∀i∈s,Trial (u i)):Trial fun x=>∑i∈s,c i*u i x := by
  have:∀i:s,Trial (u i):=fun i=>h i i.2
  simp only [←sum_coe_sort s];/-> ⊢ Trial fun x => ∑ i, c ↑i * u (↑i) x -/ fun_prop
lemma phT (h:Nu.Facts) (k):Trial (ph k) := tsumT _ _ fun _ a=>bFT h (IIm a) _
lemma phn (h:Nu.Facts):∑k∈range nz,∫x,ph k x^2=trc := by
  refine sum_congr rfl fun k _=>?_
  --> k : ℕ;  x✝ : k ∈ range nz
  --> ⊢ ∫ (x : Space), ph k x ^ 2 = ∑ A ∈ range 4, ∑ i ∈ range nb, ∑ B ∈ range 4, ∑ j ∈ range nb, (zz k A i * if j ≤ i then gh i j A B else gh j i B A) * zz k B j
  simp only [sq,ph]
  --> ⊢ ∫ (x : Space), (∑ p ∈ II, zz k p.1 p.2 * bF p.1 p.2 x) * ∑ p ∈ II, zz k p.1 p.2 * bF p.1 p.2 x = …
  rw [integral_sum_mul_sum _ _ _ _ (fun p a q b=>by have:=bFT h (IIm a) p.1;have:=bFT h (IIm b) q.1;/-> p : ℕ × ℕ;  a : p ∈ II;  q : ℕ × ℕ;  b : q ∈ II;  this✝ : Trial (bF p.1 p.2);  this : Trial (bF q.1 q.2)  ⊢ Integrable (fun x => bF p.1 p.2 x * bF q.1 q.2 x) volume -/ fun_prop)]
  --> ⊢ ∑ i ∈ II, ∑ j ∈ II, (zz k i.1 i.2 * ∫ (x : Space), bF i.1 i.2 x * bF j.1 j.2 x) * zz k j.1 j.2 = …
  simp only [II,sum_product]
  --> ⊢ ∑ x ∈ range 4, ∑ x_1 ∈ range nb, ∑ x_2 ∈ range 4, ∑ x_3 ∈ range nb, (zz k x x_1 * ∫ (x_4 : Space), bF x x_1 x_4 * bF x_2 x_3 x_4) * zz k x_2 x_3 = …
  refine sum_congr rfl fun A _=>sum_congr rfl fun i a=>sum_congr rfl fun B _=>sum_congr rfl fun j b=>?_
  --> A : ℕ;  x✝¹ : A ∈ range 4;  i : ℕ;  a : i ∈ range nb;  B : ℕ;  x✝ : B ∈ range 4;  j : ℕ
  --> b : j ∈ range nb  ⊢ (zz k A i * ∫ (x : Space), bF A i x * bF B j x) * zz k B j = …
  split_ifs with c
  --> c : j ≤ i
  --> ⊢ (zz k A i * ∫ (x : Space), bF A i x * bF B j x) * zz k B j = zz k A i * gh i j A B * zz k B j
  · rw [ghe h (mem_range.1 a) c]
  --> c : ¬j ≤ i
  --> ⊢ (zz k A i * ∫ (x : Space), bF A i x * bF B j x) * zz k B j = zz k A i * gh j i B A * zz k B j
  · rw [←ghe h (mem_range.1 b) (by omega)];/-> ⊢ … = (zz k A i * ∫ (x : Space), bF B j x * bF A i x) * zz k B j -/ simp only [mul_comm]
lemma phf (h:Nu.Facts) (k) {f} (t:Trial f):∫x,ph k x*f x=∑A∈range 4,∑i∈range nb,zz k A i*form₁ (VV A) (bu i) f := by
  simp only [ph,sum_mul,mul_assoc]
  --> ⊢ ∫ (x : Space), ∑ x_1 ∈ II, zz k x_1.1 x_1.2 * (bF x_1.1 x_1.2 x * f x) = …
  rw [integral_finsetSum _ (fun p a=>by have:=bFT h (IIm a) p.1;fun_prop),II,sum_product]
  --> ⊢ ∑ x ∈ range 4, ∑ y ∈ range nb, ∫ (a : Space), zz k (x, y).1 (x, y).2 * (bF (x, y).1 (x, y).2 a * f a) = …
  refine sum_congr rfl fun A _=>sum_congr rfl fun i a=>?_
  --> A : ℕ;  x✝ : A ∈ range 4;  i : ℕ;  a : i ∈ range nb
  --> ⊢ ∫ (a : Space), zz k (A, i).1 (A, i).2 * (bF (A, i).1 (A, i).2 a * f a) = zz k A i * form₁ (VV A) (bu i) f
  rw [integral_const_mul,bgreen h (mem_range.1 a) A t]
end
end

-- Module Ra
def Ra.Facts : Prop :=
  (∀ «A» : ℕ, «A» < (4 : ℕ) → (∀ «l» : ℕ, «l» < (4 : ℕ) → (∀ «k» : ℕ, «k» < (33000 : ℕ) → ((((max ((Numerics.«gp» «A» «l» «k») + ((2 : ℝ) * ((Numerics.«gp» «A» «l» «k») ^ (2 : ℕ)))) ((Numerics.«gq» «A» «l» «k») + ((2 : ℝ) * ((Numerics.«gq» «A» «l» «k») ^ (2 : ℕ))))) + … (the rest restates the numerics in Lean)
section
open QM Numerics Finset
set_option maxHeartbeats 1000000
noncomputable section
def rden (A l:ℕ) (R:ℝ→ℝ) (r:ℝ) := (r^2*deriv R r^2+l*(l+1)*R r^2)/2+r^2*vr A r*R r^2
lemma rint (A l) {R:ℝ→ℝ} (t:Test R): Integrable (rden A l R) := by
  have := t.1.continuous
  --> this : Continuous R
  have := t.1.continuous_deriv (by simp)
  --> this : Continuous (deriv R)
  refine Continuous.integrable_of_hasCompactSupport (by unfold rden;fun_prop) ?_
  --> ⊢ HasCompactSupport (rden A l R)
  have a:=t.2
  --> a : HasCompactSupport R
  have b:=t.2.deriv
  --> b : HasCompactSupport (deriv R)
  rw [hasCompactSupport_iff_eventuallyEq] at *
  --> a : R =ᶠ[Filter.coclosedCompact ℝ] 0;  b : deriv R =ᶠ[Filter.coclosedCompact ℝ] 0
  --> ⊢ rden A l R =ᶠ[Filter.coclosedCompact ℝ] 0
  filter_upwards [a,b] with x a b
  --> x : ℝ;  a : R x = 0 x;  b : deriv R x = 0 x  ⊢ rden A l R x = 0 x
  simp [rden,a,b]
lemma cell (h:Nu.Facts) (A l:ℕ) {R:ℝ→ℝ} (t:Test R) {a b p q:ℝ} (z:0 ≤ a) (ab:a<b)
 (H:max (p+2*p^2) (q+2*q^2)+mx a b ((q-p)/(b-a))+mx (a^2) (b^2) (-vlo A a b) ≤ (l:ℝ)*(l+1)/2):
 b*q*R b^2-a*p*R a^2 ≤ ∫r in a..b,rden A l R r := by
  set s:=(q-p)/(b-a)
  have e:p+(b-a)*s=q := by rw [mul_div_cancel₀ _ (sub_pos.2 ab).ne'];/-> ⊢ p + (q - p) = q -/ ring
  have c:=t.1.continuous
  --> c : Continuous R
  have d(r):=((hasDerivAt_id' r).fun_mul ((((hasDerivAt_id' r).sub_const a).mul_const s).const_add p)).fun_mul ((t.1.differentiable (by simp) r).hasDerivAt.fun_pow 2)
  --> d : ∀ (r : ℝ), HasDerivAt (fun i => i * (p + (i - a) * s) * R i ^ 2) ((1 * (p + (r - a) * s) + r * (1 * s)) * R r ^ 2 + r * (p + (r - a) * s) * (↑2 * R r ^ (2 - 1) * deriv R r)) r
  have := intervalIntegral.sub_le_integral_of_hasDeriv_right_of_le (φ:=rden A l R) ab.le (fun r _=>(d r).continuousAt.continuousWithinAt) (fun r _=>(d r).hasDerivWithinAt) (rint A l t).integrableOn (by
    --> ⊢ ∀ x ∈ Set.Ioo a b, (1 * (p + (x - a) * s) + x * (1 * s)) * R x ^ 2 + x * (p + (x - a) * s) * (↑2 * R x ^ (2 - 1) * deriv R x) ≤ rden A l R x
    rintro r ⟨u,v⟩
    --> r : ℝ;  u : a < r;  v : r < b
    --> ⊢ (1 * (p + (r - a) * s) + r * (1 * s)) * R r ^ 2 + r * (p + (r - a) * s) * (↑2 * R r ^ (2 - 1) * deriv R r) ≤ rden A l R r
    have h1:=mxl u.le v.le s
    --> h1 : r * s ≤ mx a b s
    have h2:=mxl (pow_le_pow_left₀ z u.le 2) (pow_le_pow_left₀ (z.trans u.le) v.le 2) (-vlo A a b)
    --> h2 : r ^ 2 * -vlo A a b ≤ mx (a ^ 2) (b ^ 2) (-vlo A a b)
    have h3:=mul_le_mul_of_nonneg_left (vb h A z u.le v.le).1 (sq_nonneg r)
    --> h3 : r ^ 2 * vlo A a b ≤ r ^ 2 * vr A r
    have h4:(p ≤ p+(r-a)*s ∧ p+(r-a)*s ≤ q) ∨ (q ≤ p+(r-a)*s ∧ p+(r-a)*s ≤ p) := by
      rcases le_total 0 s with k|k
      --> k : 0 ≤ s
      · left;/-> ⊢ p ≤ p + (r - a) * s ∧ p + (r - a) * s ≤ q -/ constructor <;> nlinarith only [k,e,u,v]
      --> k : s ≤ 0
      · right;/-> ⊢ q ≤ p + (r - a) * s ∧ p + (r - a) * s ≤ p -/ constructor <;> nlinarith only [k,e,u,v]
    generalize p+(r-a)*s=G at *
    --> G : ℝ;  h4 : p ≤ G ∧ G ≤ q ∨ q ≤ G ∧ G ≤ p
    --> ⊢ (1 * G + r * (1 * s)) * R r ^ 2 + r * G * (↑2 * R r ^ (2 - 1) * deriv R r) ≤ rden A l R r
    have h5:G+2*G^2 ≤ max (p+2*p^2) (q+2*q^2) := by
      rw [le_max_iff]
      --> ⊢ G + 2 * G ^ 2 ≤ p + 2 * p ^ 2 ∨ G + 2 * G ^ 2 ≤ q + 2 * q ^ 2
      rcases h4 with ⟨i,j⟩|⟨i,j⟩ <;> rcases le_total G (-1/4) with k|k <;> first | (left;nlinarith only [i,j,k]) | (right;nlinarith only [i,j,k])
    have h6:0 ≤ (l:ℝ)*(l+1)/2+r^2*vr A r-G-2*G^2-r*s := by linarith
    norm_num [rden]
    --> ⊢ (G + r * s) * R r ^ 2 + r * G * (2 * R r * deriv R r) ≤ (r ^ 2 * deriv R r ^ 2 + ↑l * (↑l + 1) * R r ^ 2) / 2 + r ^ 2 * vr A r * R r ^ 2
    nlinarith only [mul_nonneg h6 (sq_nonneg (R r)),sq_nonneg (r*deriv R r-2*G*R r)])
  --> this : b * (p + (b - a) * s) * R b ^ 2 - a * (p + (a - a) * s) * R a ^ 2 ≤ ∫ (y : ℝ) in a..b, rden A l R y
  simpa [e] using this
lemma rgm: StrictMono rg := fun a b h=>by unfold rg;/-> ⊢ 1e-3 * (Real.exp (↑a * 4e-4) - 1) < 1e-3 * (Real.exp (↑b * 4e-4) - 1) -/ gcongr
lemma rg0: rg 0=0 := by simp [rg]
lemma rgp (k):0 ≤ rg k := rg0 ▸ rgm.monotone (Nat.zero_le k)
lemma rpos (h:Nu.Facts) (g:Ra.Facts) {A l} (a:A<4) (b:l<4) {R:ℝ→ℝ} (t:Test R)
 (j:∀k<33000,gq A l k=gp A l (k+1) ∨ R (rg (k+1))=0):0 ≤ radialEnergy (fun _=>1) (vr A) l R := by
  have I:=rint A l t
  --> I : Integrable (rden A l R) volume
  have s:∀k ≤ 33000,rg k*gp A l k*R (rg k)^2 ≤ ∫r in 0..rg k,rden A l R r := by
    intro k
    --> k : ℕ  ⊢ k ≤ 33000 → rg k * gp A l k * R (rg k) ^ 2 ≤ ∫ (r : ℝ) in 0..rg k, rden A l R r
    induction k with
    --> ⊢ 0 ≤ 33000 → rg 0 * gp A l 0 * R (rg 0) ^ 2 ≤ ∫ (r : ℝ) in 0..rg 0, rden A l R r
    | zero => simp [rg0]
    | succ k ih =>
      --> ih : k ≤ 33000 → rg k * gp A l k * R (rg k) ^ 2 ≤ ∫ (r : ℝ) in 0..rg k, rden A l R r
      --> ⊢ k + 1 ≤ 33000 → rg (k + 1) * gp A l (k + 1) * R (rg (k + 1)) ^ 2 ≤ ∫ (r : ℝ) in 0..rg (k + 1), rden A l R r
      intro u
      --> u : k + 1 ≤ 33000
      have c:=cell h A l t (rgp k) (rgm k.lt_succ_self) (g.1 A a l b k u)
      --> c : rg k.succ * gq A l k * R (rg k.succ) ^ 2 - rg k * gp A l k * R (rg k) ^ 2 ≤ ∫ (r : ℝ) in rg k..rg k.succ, rden A l R r
      have d:=ih (by omega)
      --> d : rg k * gp A l k * R (rg k) ^ 2 ≤ ∫ (r : ℝ) in 0..rg k, rden A l R r
      rw [←intervalIntegral.integral_add_adjacent_intervals (b:=rg k) I.intervalIntegrable I.intervalIntegrable]
      --> ⊢ … ≤ (∫ (x : ℝ) in 0..rg k, rden A l R x) + ∫ (x : ℝ) in rg k..rg (k + 1), rden A l R x
      simp only [Nat.succ_eq_add_one] at c
      --> c : rg (k + 1) * gq A l k * R (rg (k + 1)) ^ 2 - rg k * gp A l k * R (rg k) ^ 2 ≤ ∫ (r : ℝ) in rg k..rg (k + 1), rden A l R r
      rcases j k u with e|e <;> simp only [e] at c ⊢ <;> linarith
  obtain ⟨u,v⟩:=g.2.1 A a l b
  --> u : vab A (rg 33000) ≤ ep;  v : 0 ≤ gp A l 33000
  have z:=rgp 33000
  --> z : 0 ≤ rg 33000
  simp only [radialEnergy,one_mul]
  --> ⊢ 0 ≤ ∫ (r : ℝ) in Set.Ioi 0, (r ^ 2 * deriv R r ^ 2 + ↑l * (↑l + 1) * R r ^ 2) / 2 + r ^ 2 * vr A r * R r ^ 2
  change 0 ≤ ∫r in Set.Ioi 0,rden A l R r
  rw [←intervalIntegral.integral_interval_add_Ioi (b:=rg 33000) I.integrableOn I.integrableOn]
  --> ⊢ 0 ≤ (∫ (x : ℝ) in 0..rg 33000, rden A l R x) + ∫ (x : ℝ) in Set.Ioi (rg 33000), rden A l R x ∂volume
  refine add_nonneg (le_trans (by positivity) (s _ le_rfl)) (setIntegral_nonneg measurableSet_Ioi fun r hr=>?_)
  --> r : ℝ;  hr : r ∈ Set.Ioi (rg 33000)  ⊢ 0 ≤ rden A l R r
  have :0 ≤ vr A r := by linarith [(abs_le.1 (vtail h A z (le_of_lt hr))).1]
  unfold rden;/-> ⊢ 0 ≤ (r ^ 2 * deriv R r ^ 2 + ↑l * (↑l + 1) * R r ^ 2) / 2 + r ^ 2 * vr A r * R r ^ 2 -/ positivity
lemma fT (h:Nu.Facts) (A):IsForm Trial (form₁ (VV A)) := (isL2Form_form₁ (wV h A)).1
lemma cnt (h:Nu.Facts) (g:Ra.Facts) {A} (a:A<4):IndexLE Trial (fun f=>form₁ (VV A) f f) (nn A) := by
  have S:IsSubspace (Test (E:=Space)) := ⟨⟨contDiff_const,HasCompactSupport.zero⟩,fun t f g p q=>show Test fun x=>t*f x+g x by fun_prop⟩
  refine (fT h A).indexLE_of_dense ((fT h A).mono S fun _ t=>t.trial) ?_ Approximates (fun f t=>t.exists_approximates.imp fun _ k=>⟨k,k.test⟩) (fun _ _ _ _ p q=>p.tendsto_form₁ q (wV h A))
  --> ⊢ IndexLE Test (fun f => form₁ (VV A) f f) (nn A)
  refine IndexLE.of_conditions S (range (nn A)) (fun j f=>partialWave (pt (nX A)) (cl A j) ((cm A j:ℤ)-cl A j) f (rg (ck A j))) ?_ (by simp) ?_
  --> ⊢ ∀ a ∈ range (nn A), LinearOn Test fun f => partialWave (pt (nX A)) (cl A a) (↑(cm A a) - ↑(cl A a)) f (rg (ck A a))
  · intro j _ t f u p q
    --> j : ℕ;  a✝ : j ∈ range (nn A);  t : ℝ;  f u : Space → ℝ;  p : Test f;  q : Test u
    --> ⊢ (fun f => partialWave (pt (nX A)) (cl A j) (↑(cm A j) - ↑(cl A j)) f (rg (ck A j))) (t • f + u) = t * (fun f => partialWave (pt (nX A)) (cl A j) (↑(cm A j) - ↑(cl A j)) f (rg (ck A j))) f + (fun f => partialWave (pt (nX A)) (cl A j) (↑(cm A j) - ↑(cl A j)) f (rg (ck A j))) u
    have := p.1.continuous
    --> this : Continuous f
    have := q.1.continuous
    --> this : Continuous u
    have := continuous_solidHarmonic (cl A j) ((cm A j:ℤ)-cl A j)
    --> this : Continuous (solidHarmonic (cl A j) (↑(cm A j) - ↑(cl A j)))
    simp only [partialWave]
    --> ⊢ ∫ (ω : Space), solidHarmonic (cl A j) (↑(cm A j) - ↑(cl A j)) ω * (t • f + u) (pt (nX A) + rg (ck A j) • ω) ∂solidAngle = t * ∫ (ω : Space), solidHarmonic (cl A j) (↑(cm A j) - ↑(cl A j)) ω * f (pt (nX A) + rg (ck A j) • ω) ∂solidAngle + ∫ (ω : Space), solidHarmonic (cl A j) (↑(cm A j) - ↑(cl A j)) ω * u (pt (nX A) + rg (ck A j) • ω) ∂solidAngle
    rw [←integral_const_mul,←integral_add (integrable_solidAngle (by fun_prop)) (integrable_solidAngle (by fun_prop))]
    --> ⊢ … = ∫ (a : Space), t * (solidHarmonic (cl A j) (↑(cm A j) - ↑(cl A j)) a * f (pt (nX A) + rg (ck A j) • a)) + solidHarmonic (cl A j) (↑(cm A j) - ↑(cl A j)) a * u (pt (nX A) + rg (ck A j) • a) ∂solidAngle
    congr 1;ext x;simp;/-> x : Space  ⊢ solidHarmonic (cl A j) (↑(cm A j) - ↑(cl A j)) x * (t * f (pt (nX A) + rg (ck A j) • x) + u (pt (nX A) + rg (ck A j) • x)) = t * (solidHarmonic (cl A j) (↑(cm A j) - ↑(cl A j)) x * f (pt (nX A) + rg (ck A j) • x)) + solidHarmonic (cl A j) (↑(cm A j) - ↑(cl A j)) x * u (pt (nX A) + rg (ck A j) • x) -/ ring
  --> ⊢ ∀ (f : Space → ℝ), Test f → (∀ a ∈ range (nn A), partialWave (pt (nX A)) (cl A a) (↑(cm A a) - ↑(cl A a)) f (rg (ck A a)) = 0) → 0 ≤ form₁ (VV A) f f
  intro f t c
  --> f : Space → ℝ;  t : Test f
  --> c : ∀ a ∈ range (nn A), partialWave (pt (nX A)) (cl A a) (↑(cm A a) - ↑(cl A a)) f (rg (ck A a)) = 0
  have k:=sum_radialEnergy_le (w:=fun _=>1) (v:=vr A) (pt (nX A)) 3 t (by simp) continuous_const.locallyIntegrable (Continuous.locallyIntegrable (by fun_prop)) measurable_const (vrc A).measurable
    (fun R r=>rpos h g a (by omega) r fun k b=>(g.2.2.1 A a 3 (by omega) k b).imp id fun z=>absurd z.1 (by omega))
  --> k : ∑ l ∈ range 3, ∑ m ∈ Icc (-↑l) ↑l, radialEnergy (fun x => 1) (vr A) l (partialWave (pt (nX A)) l m f) ≤ ∫ (x : Space), 1 * (gradSq f x / 2) + vr A ‖x - pt (nX A)‖ * f x ^ 2
  refine le_trans (sum_nonneg fun l hl=>sum_nonneg fun m hm=>?_) (k.trans_eq ?_)
  --> l : ℕ;  hl : l ∈ range 3;  m : ℤ;  hm : m ∈ Icc (-↑l) ↑l
  --> ⊢ 0 ≤ radialEnergy (fun x => 1) (vr A) l (partialWave (pt (nX A)) l m f)
  · rw [mem_range] at hl;rw [mem_Icc] at hm
    --> hl : l < 3;  hm : -↑l ≤ m ∧ m ≤ ↑l
    --> ⊢ 0 ≤ (fun i => radialEnergy (fun x => 1) (vr A) l (partialWave (pt (nX A)) l i f)) m
    refine rpos h g a (by omega) (test_partialWave t _ _ _) fun k b=>(g.2.2.1 A a l (by omega) k b).imp id fun z=>?_
    --> k : ℕ;  b : k < 33000
    --> z : l < 3 ∧ ∀ m < 2 * l + 1, ix A l k + m < nn A ∧ cl A (ix A l k + m) = l ∧ cm A (ix A l k + m) = m ∧ ck A (ix A l k + m) = k + 1
    --> ⊢ partialWave (pt (nX A)) l m f (rg (k + 1)) = 0
    obtain ⟨p,q,r,s⟩:=z.2 (m+l).toNat (by omega)
    --> p : ix A l k + (m + ↑l).toNat < nn A;  q : cl A (ix A l k + (m + ↑l).toNat) = l
    --> r : cm A (ix A l k + (m + ↑l).toNat) = (m + ↑l).toNat;  s : ck A (ix A l k + (m + ↑l).toNat) = k + 1
    have e:=c _ (mem_range.2 p)
    --> e : partialWave (pt (nX A)) (cl A (ix A l k + (m + ↑l).toNat)) (↑(cm A (ix A l k + (m + ↑l).toNat)) - ↑(cl A (ix A l k + (m + ↑l).toNat))) f (rg (ck A (ix A l k + (m + ↑l).toNat))) = 0
    simp only [q,r,s] at e
    --> e : partialWave (pt (nX A)) l (↑(m + ↑l).toNat - ↑l) f (rg (k + 1)) = 0
    rwa [show ((m+l).toNat:ℤ)-l=m by omega] at e
  --> ⊢ ∫ (x : Space), 1 * (gradSq f x / 2) + vr A ‖x - pt (nX A)‖ * f x ^ 2 = form₁ (VV A) f f
  · simp only [form₁,gradSq,VV,one_mul,sq,sum_div]
end
end

-- Module Fi
def Fi.Facts : Prop :=
  (∀ «A» : ℕ, «A» < (4 : ℕ) → (Numerics.psd (Numerics.«nb») fun «i» «j» : ℕ => ((∑ «k» ∈ Finset.range (Numerics.«nb»), ((Numerics.«hm» «A» «k» «i») * (Numerics.«hm» «A» «k» «j»))) - (if («i» = «j») then (0.000000000000000000000001 : ℝ) else (0 : ℝ))))) ∧
  (∀ «A» : ℕ, «A» < … (the rest restates the numerics in Lean)
section
open QM Numerics Finset
set_option maxHeartbeats 1000000
noncomputable section
lemma solv {n} {H:ℕ→ℕ→ℝ} {e:ℝ} (p:psd n fun i j=>(∑k∈range n,H k i*H k j)-if i=j then e else 0) (z:0<e) (b:ℕ→ℝ):∃c:ℕ→ℝ,∀i<n,∑j∈range n,H i j*c j=b i := by
  let M:Matrix (Fin n) (Fin n) ℝ:=Matrix.of fun i j=>H i j
  have:Function.Injective M.mulVecLin := by
    rw [injective_iff_map_eq_zero]
    --> ⊢ ∀ (a : Fin n → ℝ), M.mulVecLin a = 0 → a = 0
    intro x hx
    --> x : Fin n → ℝ;  hx : M.mulVecLin x = 0  ⊢ x = 0
    have u (i:Fin n):∑j:Fin n,H i j*x j=0:=congrFun hx i
    have k:=quad_le p (fun i=>if h:i<n then x ⟨i,h⟩ else 0)
    --> k : (quad n (fun i j => if i = j then e else 0) fun i => if h : i < n then x ⟨i, h⟩ else 0) ≤ quad n (fun i j => ∑ k ∈ range n, H k i * H k j) fun i => if h : i < n then x ⟨i, h⟩ else 0
    simp only [quad_sum,quad_diagonal,quad_outer] at k
    --> k : ∑ i ∈ range n, e * (if h : i < n then x ⟨i, h⟩ else 0) ^ 2 ≤ ∑ x_1 ∈ range n, (∑ i ∈ range n, H x_1 i * if h : i < n then x ⟨i, h⟩ else 0) * ∑ i ∈ range n, H x_1 i * if h : i < n then x ⟨i, h⟩ else 0
    simp [sum_range,u] at k
    --> k : ∑ x_1, e * x x_1 ^ 2 ≤ 0
    ext i
    --> i : Fin n  ⊢ x i = 0 i
    have:=(sum_eq_zero_iff_of_nonneg (fun _ _=>by positivity)).1 (le_antisymm k (by positivity)) i (mem_univ _)
    --> this : e * x i ^ 2 = 0
    simpa [z.ne'] using this
  obtain ⟨x,hx⟩:=LinearMap.surjective_of_injective this (fun i=>b i)
  --> x : Fin n → ℝ;  hx : M.mulVecLin x = fun i => b ↑i
  refine ⟨fun i=>if h:i<n then x ⟨i,h⟩ else 0,fun i a=>?_⟩
  --> i : ℕ;  a : i < n  ⊢ ∑ j ∈ range n, H i j * (fun i => if h : i < n then x ⟨i, h⟩ else 0) j = b i
  simp [sum_range];/-> ⊢ ∑ x_1, H i ↑x_1 * x x_1 = b i -/ exact congrFun hx ⟨i,a⟩
def cb (c:ℕ→ℝ) (x:Space):=∑i∈range nb,c i*bu i x
lemma piece (h:Nu.Facts) (g:Ra.Facts) (F:Fi.Facts) {f} (t:Trial f) (A) (a:A<4):∃c:ℕ→ℝ,(∀i<nb,∑j∈range nb,hm A i j*c j=form₁ (VV A) (bu i) f) ∧ quad nb (hm A) c ≤ form₁ (VV A) f f := by
  obtain ⟨c,hc⟩:=solv (F.1 A a) (by norm_num) fun i=>form₁ (VV A) (bu i) f
  --> c : ℕ → ℝ;  hc : ∀ i < nb, ∑ j ∈ range nb, hm A i j * c j = form₁ (VV A) (bu i) f
  refine ⟨c,hc,?_⟩
  --> ⊢ quad nb (hm A) c ≤ form₁ (VV A) f f
  have W:=wV h A
  --> W : Weight (VV A)
  have B:∀i∈range nb,Trial (bu i):=fun i a=>buT h (mem_range.1 a)
  have T (d):Trial (cb d):=tsumT _ _ B
  have E (d e):form₁ (VV A) (cb d) (cb e)=∑i∈range nb,∑j∈range nb,d i*hm A i j*e j := by
    unfold cb;rw [form₁_sum_sum W _ _ _ _ B B]
    --> ⊢ ∑ i ∈ range nb, ∑ j ∈ range nb, d i * form₁ (VV A) (bu i) (bu j) * e j = …
    exact sum_congr rfl fun i a=>sum_congr rfl fun j b=>by rw [hme h (mem_range.1 a) (mem_range.1 b)]
  have G (d):form₁ (VV A) (cb d) f=form₁ (VV A) (cb d) (cb c) := by
    rw [E];unfold cb;rw [form₁_sum W _ _ B t]
    --> ⊢ ∑ i ∈ range nb, d i * form₁ (VV A) (bu i) f = ∑ i ∈ range nb, ∑ j ∈ range nb, d i * hm A i j * c j
    exact sum_congr rfl fun i a=>by simp only [←hc i (mem_range.1 a),mul_sum,mul_assoc]
  have Q:=fT h A
  --> Q : IsForm Trial (form₁ (VV A))
  have r:=Q.closed (-1) _ _ (T c) t
  --> r : Trial (-1 • cb c + f)
  have O (d):form₁ (VV A) (cb d) ((-1:ℝ)•cb c+f)=0 := by rw [Q.linear _ (T d) _ _ _ (T c) t,G];/-> ⊢ -1 * form₁ (VV A) (cb d) (cb c) + form₁ (VV A) (cb d) (cb c) = 0 -/ ring
  have k:=Q.finite_rank_le (u:=fun i=>cb (nv A i)) (d:=fun _=>0.5) (cnt h g a) (fun _ _=>T _) (by intros;norm_num) (by simp only [E];exact F.2.1 A a) _ r
  --> k : 0 ≤ form₁ (VV A) (-1 • cb c + f) (-1 • cb c + f) + ∑ i ∈ range (nn A), form₁ (VV A) (cb (nv A i)) (-1 • cb c + f) ^ 2 / 0.5
  simp only [O] at k
  --> k : 0 ≤ form₁ (VV A) (-1 • cb c + f) (-1 • cb c + f) + ∑ x ∈ range (nn A), 0 ^ 2 / 0.5
  rw [Q.linear _ r _ _ _ (T c) t,Q.symm _ _ r (T c),O,Q.symm _ _ r t,Q.linear _ t _ _ _ (T c) t,Q.symm _ _ t (T c),G,E] at k
  --> k : 0 ≤ -1 * 0 + (-1 * ∑ i ∈ range nb, ∑ j ∈ range nb, c i * hm A i j * c j + form₁ (VV A) f f) + ∑ x ∈ range (nn A), 0 ^ 2 / 0.5
  simpa [quad] using k
lemma oneb (h:Nu.Facts) (g:Ra.Facts) (F:Fi.Facts) {f} (t:Trial f):0 ≤ ∑A∈range 4,th A*form₁ (VV A) f f+∑k∈range nz,(∫x,ph k x*f x)^2 := by
  choose! c p q using piece h g F t
  --> c : ℕ → ℕ → ℝ;  p : ∀ A < 4, ∀ i < nb, ∑ j ∈ range nb, hm A i j * c A j = form₁ (VV A) (bu i) f
  --> q : ∀ A < 4, quad nb (hm A) (c A) ≤ form₁ (VV A) f f
  have k:=quad_nonneg F.2.2.1 fun i=>c (i/nb) (i%nb)
  --> k : 0 ≤ quad (4 * nb) (fun i j => (if i / nb = j / nb then th (i / nb) * hm (i / nb) (i % nb) (j % nb) else 0) + ∑ k ∈ range nz, hz k (i / nb) (i % nb) * hz k (j / nb) (j % nb)) fun i => c (i / nb) (i % nb)
  rw [quad_add,quad_sum] at k
  --> k : 0 ≤ (quad (4 * nb) (fun i j => if i / nb = j / nb then … else 0) fun i => c (i / nb) (i % nb)) + ∑ a ∈ range nz, quad (4 * nb) (fun i j => hz a (i / nb) (i % nb) * hz a (j / nb) (j % nb)) fun i => c (i / nb) (i % nb)
  refine k.trans (add_le_add ?_ (sum_le_sum fun k _=>le_of_eq ?_))
  --> ⊢ (quad (4 * nb) (fun i j => if i / nb = j / nb then th (i / nb) * hm (i / nb) (i % nb) (j % nb) else 0) fun i => c (i / nb) (i % nb)) ≤ …
  · unfold quad
    --> ⊢ ∑ i ∈ range (4 * nb), ∑ j ∈ range (4 * nb), (fun i => c (i / nb) (i % nb)) i * … i j * (fun i => c (i / nb) (i % nb)) j ≤ …
    rw [sum_range_div_mod 4 nb (fun A i=>∑j∈range (4*nb),c A i*(if A=j/nb then th A*hm A i (j%nb) else 0)*c (j/nb) (j%nb))]
    --> ⊢ ∑ i ∈ range 4, ∑ j ∈ range nb, ∑ j_1 ∈ range (4 * nb), (c i j * if i = j_1 / nb then th i * hm i j (j_1 % nb) else 0) * c (j_1 / nb) (j_1 % nb) ≤ …
    refine sum_le_sum fun A a=>le_trans (le_of_eq ?_) (mul_le_mul_of_nonneg_left (q A (mem_range.1 a)) (thp A))
    --> A : ℕ;  a : A ∈ range 4
    --> ⊢ ∑ j ∈ range nb, ∑ j_1 ∈ range (4 * nb), (c A j * if A = j_1 / nb then th A * hm A j (j_1 % nb) else 0) * c (j_1 / nb) (j_1 % nb) = th A * quad nb (hm A) (c A)
    rw [←quad_mul]
    --> ⊢ … = quad nb (fun i j => th A * hm A i j) (c A)
    refine sum_congr rfl fun i _=>?_
    --> i : ℕ;  x✝ : i ∈ range nb
    --> ⊢ ∑ j ∈ range (4 * nb), (c A i * if A = j / nb then th A * hm A i (j % nb) else 0) * c (j / nb) (j % nb) = ∑ j ∈ range nb, c A i * (fun i j => th A * hm A i j) i j * c A j
    rw [sum_range_div_mod 4 nb (fun B j=>c A i*(if A=B then th A*hm A i j else 0)*c B j),sum_comm]
    --> ⊢ ∑ y ∈ range nb, ∑ x ∈ range 4, (c A i * if A = x then th A * hm A i y else 0) * c x y = …
    simp only [mul_ite,ite_mul,mul_zero,zero_mul,sum_ite_eq,a,if_true]
  --> k : ℕ;  x✝ : k ∈ range nz
  --> ⊢ (quad (4 * nb) (fun i j => hz k (i / nb) (i % nb) * hz k (j / nb) (j % nb)) fun i => c (i / nb) (i % nb)) = (∫ (x : Space), ph k x * f x) ^ 2
  · rw [quad_outer,←sq,phf h k t,sum_range_div_mod 4 nb (fun A i=>hz k A i*c A i)]
    --> ⊢ (∑ i ∈ range 4, ∑ j ∈ range nb, hz k i j * c i j) ^ 2 = (∑ A ∈ range 4, ∑ i ∈ range nb, zz k A i * form₁ (VV A) (bu i) f) ^ 2
    congr 1
    --> ⊢ ∑ i ∈ range 4, ∑ j ∈ range nb, hz k i j * c i j = ∑ A ∈ range 4, …
    refine sum_congr rfl fun A a=>?_
    --> A : ℕ;  a : A ∈ range 4
    --> ⊢ ∑ j ∈ range nb, hz k A j * c A j = ∑ i ∈ range nb, zz k A i * form₁ (VV A) (bu i) f
    simp only [hz,sum_mul];rw [sum_comm]
    --> ⊢ ∑ y ∈ range nb, ∑ x ∈ range nb, zz k A y * hm A y x * c A x = ∑ i ∈ range nb, zz k A i * form₁ (VV A) (bu i) f
    exact sum_congr rfl fun i b=>by simp only [←p A (mem_range.1 a) i (mem_range.1 b),mul_sum,mul_assoc]
end
end

-- Module Lo
section
open QM Numerics Finset
set_option maxHeartbeats 1000000
noncomputable section
lemma low (h:Nu.Facts) (g:Ra.Facts) (F:Fi.Facts) (P:Po.Facts):elo ≤ quantity := by
  have W:=wV h
  --> W : ∀ (A : ℕ), Weight (VV A)
  have V:Weight vtot := by unfold vtot;/-> ⊢ Weight fun y => ∑ A ∈ range 4, (th A * VV A y - 1e-5 * (1 / ‖y - pt (nX A)‖ ^ 2)) -/ fun_prop
  have o (u) (t:Test u):0*∫y,u y^2 ≤ form₁ vtot u u+∑k∈range nz,1*(∫y,ph k y*u y)^2 := by
    have k:=oneb h g F t.trial
    --> k : 0 ≤ ∑ A ∈ range 4, th A * form₁ (VV A) u u + ∑ k ∈ range nz, (∫ (x : Space), ph k x * u x) ^ 2
    have H (A):=hardy t (pt (nX A))
    --> H : ∀ (A : ℕ), ∫ (x : Space), 1 / ‖x - pt (nX A)‖ ^ 2 * u x ^ 2 ≤ 4 * ∫ (x : Space), gradSq u x
    have p:0 ≤ ∫x,gradSq u x:=integral_nonneg fun x=>by unfold gradSq;/-> x : Space  ⊢ 0 x ≤ ∑ k, pd (unit k) u x ^ 2 -/ positivity
    simp only [form₁_self (W _) t.trial] at k
    --> k : 0 ≤ ∑ x ∈ range 4, th x * ((∫ (x : Space), gradSq u x) / 2 + ∫ (x_1 : Space), VV x x_1 * u x_1 ^ 2) + …
    rw [form₁_self V t.trial]
    --> ⊢ 0 * ∫ (y : Space), u y ^ 2 ≤ ((∫ (x : Space), gradSq u x) / 2 + ∫ (x : Space), vtot x * u x ^ 2) + …
    simp only [vtot,sum_mul,sub_mul,mul_assoc,one_mul,zero_mul]
    --> ⊢ 0 ≤ ((∫ (x : Space), gradSq u x) / 2 + ∫ (x : Space), ∑ x_1 ∈ range 4, (th x_1 * (VV x_1 x * u x ^ 2) - 1e-5 * (1 / ‖x - pt (nX x_1)‖ ^ 2 * u x ^ 2))) + ∑ x ∈ range nz, (∫ (y : Space), ph x y * u y) ^ 2
    simp (disch:=fun_prop) only [integral_finsetSum,integral_sub,integral_const_mul]
    --> ⊢ 0 ≤ (∫ (x : Space), gradSq u x) / 2 + ∑ x ∈ range 4, ((th x * ∫ (a : Space), VV x a * u a ^ 2) - 1e-5 * ∫ (a : Space), 1 / ‖a - pt (nX x)‖ ^ 2 * u a ^ 2) + …
    simp only [sum_range_succ,sum_range_zero,show th 0=0.47 from rfl,show th 1=0.18 from rfl,show th 2=0.17484 from rfl,show th 3=0.17484 from rfl] at k ⊢
    --> k : 0 ≤ 0 + 0.47 * ((∫ (x : Space), gradSq u x) / 2 + ∫ (x : Space), VV 0 x * u x ^ 2) + 0.18 * ((∫ (x : Space), gradSq u x) / 2 + ∫ (x : Space), VV 1 x * u x ^ 2) + 0.17484 * ((∫ (x : Space), gradSq u x) / 2 + ∫ (x : Space), VV 2 x * u x ^ 2) + 0.17484 * ((∫ (x : Space), gradSq u x) / 2 + ∫ (x : Space), VV 3 x * u x ^ 2) + …
    --> ⊢ (long)
    linarith [H 0,H 1,H 2,H 3]
  have R:=regular_molecule 9 5 nuclei
  --> R : Regular (molecule 9 5 nuclei)
  refine R.le_groundEnergy_iff.2 fun ψ t p=>?_
  --> ψ : (Fin 9 → Space) → ℝ;  t : Test ψ;  p : (molecule 9 5 nuclei).Allowed ψ
  --> ⊢ elo * ∫ (x : Fin 9 → Space), ψ x ^ 2 ≤ (molecule 9 5 nuclei).energy ψ
  have f (s):=filling_squares (up:=5) s (by omega) p t V (fun k _=>(phT h k).rapid) (fun _ _=>zero_le_one) o
  --> f : ∀ (s : ℕ), (↑(spinCount 9 5 s) * 0 - ∑ a ∈ range nz, 1 * ∫ (y : Space), ph a y ^ 2) * ∫ (x : Config 9), ψ x ^ 2 ≤ ∑ i with spin 5 i = s, ((∫ (x : Config 9), gradSqOf i ψ x) / 2 + ∫ (x : Config 9), vtot (x i) * ψ x ^ 2)
  have k:=add_spins (f 0) (f 1)
  --> k : ((↑(spinCount 9 5 0) * 0 - ∑ a ∈ range nz, 1 * ∫ (y : Space), ph a y ^ 2) * ∫ (x : Config 9), ψ x ^ 2) + (↑(spinCount 9 5 1) * 0 - ∑ a ∈ range nz, 1 * ∫ (y : Space), ph a y ^ 2) * ∫ (x : Config 9), ψ x ^ 2 ≤ ∑ i, ((∫ (x : Config 9), gradSqOf i ψ x) / 2 + ∫ (x : Config 9), vtot (x i) * ψ x ^ 2)
  have w:=R.weight
  --> w : Weight (molecule 9 5 nuclei).potential
  have I (i:Fin 9):Integrable fun x:Config 9=>vtot (x i)*ψ x^2 := by fun_prop
  have m:∫x,(elo+2*trc)*ψ x^2+∑i,vtot (x i)*ψ x^2 ≤ ∫x,(molecule 9 5 nuclei).potential x*ψ x^2 := by
    refine integral_mono_ae (by fun_prop) (by fun_prop) ((ons h P).mono fun x a=>?_)
    --> x : Config 9;  a : elo + 2 * trc + ∑ i, vtot (x i) ≤ (molecule 9 5 nuclei).potential x
    --> ⊢ (fun x => …) x ≤ (fun x => …) x
    simp only [←sum_mul,←add_mul];/-> ⊢ (elo + 2 * trc + ∑ i, vtot (x i)) * ψ x ^ 2 ≤ (molecule 9 5 nuclei).potential x * ψ x ^ 2 -/ gcongr
  rw [integral_add (by fun_prop) (by fun_prop),integral_const_mul,integral_finsetSum _ fun i _=>I i] at m
  --> m : ((elo + 2 * trc) * ∫ (a : Fin 9 → Space), ψ a ^ 2) + ∑ i, ∫ (a : Config 9), vtot (a i) * ψ a ^ 2 ≤ …
  rw [energy_eq w t.trial]
  --> ⊢ … ≤ ∑ i, (∫ (x : Config 9), gradSqOf i ψ x) / (2 * (molecule 9 5 nuclei).mass i) + ∫ (x : Fin 9 → Space), (molecule 9 5 nuclei).potential x * ψ x ^ 2
  simp only [show ∀i,(molecule 9 5 nuclei).mass i=1 from fun _=>rfl,mul_one]
  --> ⊢ … ≤ ∑ x, (∫ (x_1 : Config 9), gradSqOf x ψ x_1) / 2 + …
  simp only [one_mul,mul_zero,phn h,sum_add_distrib] at k
  --> k : ((0 - trc) * ∫ (x : Config 9), ψ x ^ 2) + (0 - trc) * ∫ (x : Config 9), ψ x ^ 2 ≤ ∑ x, (∫ (x_1 : Config 9), gradSqOf x ψ x_1) / 2 + ∑ x, ∫ (x_1 : Config 9), vtot (x_1 x) * ψ x_1 ^ 2
  linarith
end
end

-- Module Up
def Up.Facts : Prop :=
  (∀ «p» : ℕ, «p» < (Numerics.«um») → ((0 : ℝ) < (Numerics.«ua» «p»))) ∧
  (∀ «s» : ℕ, «s» < (2 : ℕ) → (∀ «i» : ℕ, «i» < (5 : ℕ) → ((0 : ℝ) < (Numerics.«uw» «s» «i» «i»)))) ∧
  True
section
open QM Numerics Finset
set_option maxHeartbeats 1000000
noncomputable section
def ub (i:ℕ) := gto (ua i) (pt (uc i)) (fun _=>0)
lemma upp (h:Up.Facts):quantity ≤ eup := by
  have T:∀p<um,Trial (ub p):=fun p a=>by have:=h.1 p a;unfold ub;/-> p : ℕ;  a : p < um;  this : 0 < ua p  ⊢ Trial (gto (ua p) (pt (uc p)) fun x => 0) -/ fun_prop (disch:=assumption)
  have P {p q} (a:p<um) (b:q<um):=add_pos (h.1 p a) (h.1 q b)
  --> P : ∀ {p q : ℕ}, p < um → q < um → 0 < ua p + ua q
  have O(s) (a:s<2) (n) (b:n ≤ 5):Orbitals n (combine um ub (uv s)):=
    orbitals_of_gramSchmidt T us (uo s) (uw s) (fun p a q b=>by simp only [ub,gto_overlap (P a b),us,prod_range,pta]) (fun j _ i _=>by rw [uw];all_goals simp only [sum_range]) (fun i p=>by rw [uv];all_goals simp only [sum_range]) (fun i c=>h.2.1 s a i (by omega))
  have A:=O 0 (by omega) 5 le_rfl
  --> A : Orbitals 5 (combine um ub (uv 0))
  have B:=O 1 (by omega) 4 (by omega)
  --> B : Orbitals 4 (combine um ub (uv 1))
  obtain ⟨t,p,n⟩:=occupy_spec (N:=9) A B rfl
  --> t : Trial (occupy 9 5 (combine um ub (uv 0)) (combine um ub (uv 1)))
  --> p : Pauli 5 (occupy 9 5 (combine um ub (uv 0)) (combine um ub (uv 1)))
  --> n : ∫ (x : Config 9), occupy 9 5 (combine um ub (uv 0)) (combine um ub (uv 1)) x ^ 2 = 1
  refine (regular_molecule 9 5 nuclei).groundEnergy_le ((smoothable_pauli 5).admits t p) (by rw [n];norm_num) (le_of_eq ?_)
  --> ⊢ (molecule 9 5 nuclei).energy (occupy 9 5 (combine um ub (uv 0)) (combine um ub (uv 1))) = eup * ∫ (x : Config 9), occupy 9 5 (combine um ub (uv 0)) (combine um ub (uv 1)) x ^ 2
  rw [n,mul_one,←form_self,(elements_molecule 9 5 nuclei).density (P:=dp) (Q:=dq) T A B rfl (fun _ _=>rfl) (fun _ _=>rfl),nre,eup]
  refine congrArg₂ _ (congrArg _ ?_) (congrArg (fun x:ℝ=>x/2) ?_)
  --> ⊢ ∑ p ∈ range um, ∑ q ∈ range um, (dp p q + dq p q) * form₁ (fun y => -(List.map (fun n => n.1 / ‖y - n.2‖) nuclei).sum) (ub p) (ub q) = ∑ p ∈ range um, ∑ q ∈ range um, (dp p q + dq p q) * uh p q
  · refine sum_congr rfl fun p a=>sum_congr rfl fun q b=>congrArg _ ?_
    --> p : ℕ;  a : p ∈ range um;  q : ℕ;  b : q ∈ range um
    --> ⊢ form₁ (fun y => -(List.map (fun n => n.1 / ‖y - n.2‖) nuclei).sum) (ub p) (ub q) = uh p q
    rw [mem_range] at a b
    --> a : p < um;  b : q < um
    have u:=T p a
    --> u : Trial (ub p)
    have v:=T q b
    --> v : Trial (ub q)
    have e(y:Space):(nuclei.map fun n=>n.1/‖y-n.2‖).sum=∑A∈range 4,nZ A*(1/‖y-pt (nX A)‖) := by simp only [nuc,sum_nucleiOf,pt,mul_one_div]
    simp only [e]
    --> ⊢ form₁ (fun y => -∑ A ∈ range 4, nZ A * (1 / ‖y - pt (nX A)‖)) (ub p) (ub q) = uh p q
    rw [form₁_eq (by fun_prop) u v]
    --> ⊢ ∑ k, (∫ (x : Space), pd (unit k) (ub p) x * pd (unit k) (ub q) x) / 2 + ∫ (x : Space), (-∑ A ∈ range 4, nZ A * (1 / ‖x - pt (nX A)‖)) * (ub p x * ub q x) = uh p q
    simp only [neg_mul,integral_neg,sum_mul,mul_assoc]
    --> ⊢ … + -∫ (a : Space), ∑ x ∈ range 4, nZ x * (1 / ‖a - pt (nX x)‖ * (ub p a * ub q a)) = uh p q
    rw [integral_finsetSum _ (fun _ _=>by fun_prop)]
    --> ⊢ … + -∑ i ∈ range 4, ∫ (a : Space), nZ i * (1 / ‖a - pt (nX i)‖ * (ub p a * ub q a)) = uh p q
    simp only [integral_const_mul,ub,gto_slopes (P a b),gto_coulomb (P a b),hermiteSum,zero_add,sum_range_one,hermiteCoulomb_zero]
    simp [uh,un,uk,ux,productCentre,sum_range,prod_range,Fin.sum_univ_three,Fin.prod_univ_three,mul_assoc,sub_eq_add_neg]
  --> ⊢ ∑ p ∈ range um, ∑ q ∈ range um, ∑ r ∈ range um, ∑ s ∈ range um, ((dp p q + dq p q) * (dp r s + dq r s) - dp p s * dp q r - dq p s * dq q r) * ∫ (y : Space) (z : Space), (ub p * ub q) y * (ub r * ub s) z / ‖y - z‖ = ∑ p ∈ range um, ∑ q ∈ range um, ∑ t ∈ range um, ∑ s ∈ range um, ((dp p q + dq p q) * (dp t s + dq t s) - dp p s * dp q t - dq p s * dq q t) * ug p q t s
  · refine sum_congr rfl fun p a=>sum_congr rfl fun q b=>sum_congr rfl fun r c=>sum_congr rfl fun s d=>congrArg _ ?_
    --> p : ℕ;  a : p ∈ range um;  q : ℕ;  b : q ∈ range um;  r : ℕ;  c : r ∈ range um;  s : ℕ
    --> d : s ∈ range um
    --> ⊢ ∫ (y : Space) (z : Space), (ub p * ub q) y * (ub r * ub s) z / ‖y - z‖ = ug p q r s
    rw [mem_range] at a b c d
    --> a : p < um;  b : q < um;  c : r < um;  d : s < um
    simp only [Pi.mul_apply,ub,gto_repulsion (P a b) (P c d),hermiteSum,zero_add,sum_range_one,show (![0,0,0]+![0,0,0]:Fin 3→ℕ)=![0,0,0] by decide,hermiteCoulomb_zero]
    simp [ug,uk,ux,productCentre,sum_range_succ,prod_range_succ,mul_assoc]
end
end

-- Module Main
def Main.Facts : Prop :=
  ((-(34.65925 : ℝ)) ≤ ((Numerics.«elo»))) ∧
  (((Numerics.«eup»)) < (-(30.54438 : ℝ))) ∧
  True
theorem Facts.Nu (h : _root_.Facts) : Nu.Facts :=
  ⟨h.1, h.2.1, h.2.2.1, h.2.2.2.1, h.2.2.2.2.1, trivial⟩
theorem Facts.Po (h : _root_.Facts) : Po.Facts :=
  ⟨h.2.2.2.2.2.1, h.2.2.2.2.2.2.1, trivial⟩
theorem Facts.Ra (h : _root_.Facts) : Ra.Facts :=
  ⟨h.2.2.2.2.2.2.2.1, h.2.2.2.2.2.2.2.2.1, h.2.2.2.2.2.2.2.2.2.1, trivial⟩
theorem Facts.Fi (h : _root_.Facts) : Fi.Facts :=
  ⟨h.2.2.2.2.2.2.2.2.2.2.1, h.2.2.2.2.2.2.2.2.2.2.2.1, h.2.2.2.2.2.2.2.2.2.2.2.2.1, trivial⟩
theorem Facts.Up (h : _root_.Facts) : Up.Facts :=
  ⟨h.2.2.2.2.2.2.2.2.2.2.2.2.2.1, h.2.2.2.2.2.2.2.2.2.2.2.2.2.2.1, trivial⟩
theorem Facts.Main (h : _root_.Facts) : Main.Facts :=
  ⟨h.2.2.2.2.2.2.2.2.2.2.2.2.2.2.2.1, h.2.2.2.2.2.2.2.2.2.2.2.2.2.2.2.2.1, trivial⟩
section
theorem main : Facts → Claim (-34.65925) ∧ ¬Claim (-30.54438) := fun h =>
 ⟨le_trans h.Main.1 (low h.Nu h.Ra h.Fi h.Po),not_le.2 ((upp h.Up).trans_lt h.Main.2.1)⟩
end
```
